# Frenkel–Kontorova chain: bounds proved in Lean

## Problem

I want a rigorous lower bound on the least energy per atom of the classical Frenkel–Kontorova chain, the basic model of a layer adsorbed on a crystal whose period doesn't match its own. Atoms at positions xᵢ on a line are joined by springs of natural length a, and lie in a potential of period 1. The energy is Σᵢ [(xᵢ₊₁ − xᵢ − a)²/2 + K (1 − cos 2πxᵢ)/(2π)²], with a = 0.382 and K = 0.9. The bound must hold for all positions of the atoms, in the limit of a long chain with free ends. The known value, from my own search of periodic arrangements, is 0.02128553317. It belongs to a commensurate state with 37 atoms in 14 periods.

## Result

The exact value is 0.021285533167361779715642830729105032568657811577870156414503119004283980336179… The proved lower and upper bounds agree to 1329999 decimal places. The bounds differ by 4.7e-1329999 of the upper one. The known value quoted above is only approximate.

## The claim in Lean 4

```lean
import Mathlib

/-- The natural length of each spring. -/
noncomputable def springLength : ℝ := 0.382

/-- The strength of the periodic potential. -/
noncomputable def strength : ℝ := 0.9

/-- The energy of an atom at `x`, with that of the spring to the next atom, at `y`. -/
noncomputable def energy (x y : ℝ) : ℝ :=
  (y - x - springLength) ^ 2 / 2 + strength * (1 - Real.cos (2 * Real.pi * x)) / (2 * Real.pi) ^ 2

/-- In every long enough chain, wherever the atoms are, the energy per atom is at least `bound`. -/
def Claim (bound : ℝ) : Prop :=
  ∀ᶠ n : ℕ in Filter.atTop, ∀ x : ℕ → ℝ,
    n * bound ≤ ∑ i ∈ Finset.range n, energy (x i) (x (i + 1))
```

## Numerical facts

These assertions were checked in ball arithmetic. The proof assumes them, as the proposition `Facts` about exact real numbers, with their definitions in the namespace `Numerics`. A body of `...` stands for an array in the certificate.

```python
bits = 192
a = real(0.382)
K = real(0.9)

# The periodic potential and its first two derivatives.
def V(x: Real) -> Real:
    return K * (1 - cos(2 * pi * x)) / (2 * pi) ** 2

def V1(x: Real) -> Real:
    return K * sin(2 * pi * x) / (2 * pi)

def V2(x: Real) -> Real:
    return K * cos(2 * pi * x)

# An increasing periodic polygon with corners (X(j), Y(j)), shifted so that its mean bond length is exactly a.
def cells() -> Nat: ...
def xdata(j: Nat, k: Nat) -> Real: ...
def ydata(j: Nat, k: Nat) -> Real: ...
def first(j: Nat) -> Nat: ...

n = cells()

def X(j: Nat) -> Real:
    return xdata(j % n, 0) + xdata(j % n, 1) + j // n

def Y0(j: Nat) -> Real:
    return ydata(j % n, 0) + ydata(j % n, 1) + j // n

@table(n)
def dX(j: Nat) -> Real:
    return X(j + 1) - X(j)

shift = a - sum(dX(j) * (Y0(j) + Y0(j + 1) - X(j) - X(j + 1)) / 2 for j in range(n))

def Y(j: Nat) -> Real:
    return Y0(j) + shift

@table(n)
def dY(j: Nat) -> Real:
    return Y(j + 1) - Y(j)

@table(n)
def P(j: Nat) -> Real:
    return Y(j) - X(j) - a

@table(n)
def W(j: Nat) -> Real:
    return 0 if j == 0 else W(j - 1) + dX(j - 1) * (P(j - 1) + (dY(j - 1) - dX(j - 1)) / 2)

# The polygon defines piecewise quadratics w(X(j) + s) and u(Y(j) + t), with u(y) <= w(x) + (y - x - a)^2 / 2.
def w2(j: Nat) -> Real:
    return dY(j) / dX(j) - 1

def u2(j: Nat) -> Real:
    return 1 - dX(j) / dY(j)

def wf(j: Nat, s: Real) -> Real:
    return W(j) + P(j) * s + w2(j) * s ** 2 / 2

def uf(j: Nat, t: Real) -> Real:
    return W(j) + P(j) ** 2 / 2 + P(j) * t + u2(j) * t ** 2 / 2

# Piece j of w meets the pieces first(j), ..., first(j) + count(j) - 1 of u, three periods to the right.
def count(j: Nat) -> Nat:
    return first(j + 1) + 1 - first(j)

def off(j: Nat, l: Nat) -> Real:
    return X(j) + 3 - Y(l)

def start(j: Nat, l: Nat) -> Real:
    return max(0, -off(j, l))

def finish(j: Nat, l: Nat) -> Real:
    return min(dX(j), dY(l % n) - off(j, l))

# A lower bound on V + u - w from X(j) + lo to X(j) + hi.
def low(j: Nat, l: Nat, lo: Real, hi: Real) -> Real:
    m = (lo + hi) / 2
    h = (hi - lo) / 2
    x = X(j) + m
    t = m + off(j, l)
    r0 = V(x) + uf(l % n, t) - wf(j, m)
    r1 = V1(x) + P(l % n) + u2(l % n) * t - P(j) - w2(j) * m
    r2 = V2(x) + u2(l % n) - w2(j) - 2.1 * K * h
    return r0 - abs(r1) * h + min(r2, 0) * h ** 2 / 2

assert 0 < n and all(
    0 < dX(j) and 0 < dY(j) and dY(j) <= 1 and Y(first(j)) <= X(j) + 3 and X(j + 1) + 3 < Y(first(j) + count(j))
    for j in range(n))

# Left out here: 12 repetitive lines, which define zhigh, zlow, jump.

def z(i: Nat) -> Real:
    return zhigh(i) / real(2) ** 60 + zlow(i) / real(2) ** 120 - 1

def nxt(i: Nat) -> Nat:
    return (i + 1) % q

def bond(i: Nat) -> Real:
    return z(nxt(i)) + jump(i) - z(i) - a

mean = sum(bond(i) ** 2 / 2 + V(z(i)) for i in range(q)) / q
tau = 1 / real(10) ** 29
eta = (40 * real(q) + 100) * tau

# Atom i lies in piece ycell(i) of u, at offset ty(i), and in piece xcell(i) of w, at offset sx(i).
def ycell(i: Nat) -> Nat: ...
def owner(l: Nat) -> Nat: ...

def xcell(i: Nat) -> Nat:
    return ycell(nxt(i)) % n

def sx(i: Nat) -> Real:
    return z(i) - X(xcell(i))

def ty(i: Nat) -> Real:
    return z(i) + 3 - Y(ycell(i))

def radius(i: Nat) -> Real:
    return min(dX(xcell(i)), dY(ycell(i) % n)) / 4

def curv(i: Nat) -> Real:
    return u2(ycell(i) % n)

def stiff(i: Nat) -> Real:
    return 1 + V2(z(i)) - 50 * tau - 2.1 * K * (radius(i) + tau) + curv(i)

def away(j: Nat, l: Nat) -> Real:
    i = owner(l % n) % q
    return (min(low(j, l, start(j, l), sx(i) - radius(i)), low(j, l, sx(i) + radius(i), finish(j, l)))
            if l == ycell(i) and j == xcell(i) else low(j, l, start(j, l), finish(j, l)))

# Farther than radius(i) from every atom, V + u - w is above the mean energy by a margin.
assert all(mean + 3 * eta <= away(j, first(j) + d) for j in range(n) for d in range(count(j)))

# Near the atoms, u is calibrated to within tau, and energy(x, y) + u(x) - u(y) is strictly convex.
assert all(
    abs(bond(i)) <= 2 and abs(curv(i)) <= 20
    and abs(bond(i) ** 2 / 2 + V(z(i)) + uf(ycell(i) % n, ty(i)) - uf(ycell(nxt(i)) % n, ty(nxt(i))) - mean) <= tau
    and abs(P(ycell(i) % n) + curv(i) * ty(i) - (bond(i) - V1(z(i)))) <= tau
    and 0 < stiff(i) and 1 <= stiff(i) * (1 - curv(nxt(i)) - 1 / real(10) ** 15)
    for i in range(q))

# If x is near an atom but y isn't in the piece of the next one, the spring pays the margin.
assert all(
    (owner(ycell(i) % n) == i and jump(i) + ycell(nxt(i)) // n == 3) and 0 <= ty(i) and ty(i) <= 1
    and dX(xcell(i)) / 5 <= sx(i) - radius(i) and sx(i) + radius(i) <= 4 * dX(xcell(i)) / 5
    and mean + 3 * eta <= low(xcell(i), ycell(i), sx(i) - radius(i), sx(i) + radius(i)) + dX(xcell(i)) * dY(xcell(i)) / 50
    for i in range(q))
```

The certificate's arrays, by value or by size: xdata: 5203 × 2; ydata: 5203 × 2; first: 5204; ycell: 37; owner: 5203; cells = 5203.

## Proof

Comments that start with `-->` or `/->` are Lean's own output: what is new in the first goal and its hypotheses before the next tactic, apart from very long entries. In them, … is a subterm that hasn't changed since that goal or hypothesis was last shown.

```lean
/-! # Telescoping bounds and periodic trial states -/

namespace FK
open Numerics Finset

lemma a_eq : springLength = a := by norm_num [springLength, Numerics.a]
lemma K_eq : strength = K := by norm_num [strength, Numerics.K]
lemma K_nonneg : 0 ≤ K := by norm_num [Numerics.K]
lemma K_le : K ≤ 6 := by norm_num [Numerics.K]
lemma a_nonneg : 0 ≤ a := by norm_num [Numerics.a]
lemma a_le : a ≤ 1 := by norm_num [Numerics.a]

lemma energy_eq (x y : ℝ) : energy x y = (y - x - a) ^ 2 / 2 + V x := by
  simp only [energy, V, a_eq, K_eq]

lemma V_add_int (x : ℝ) (m : ℤ) : V (x + m) = V x := by
  unfold V
  --> ⊢ K * (1 - Real.cos (2 * Real.pi * (x + ↑m))) / (2 * Real.pi) ^ 2 = K * (1 - Real.cos (2 * Real.pi * x)) / (2 * Real.pi) ^ 2
  rw [show 2 * Real.pi * (x + m) = 2 * Real.pi * x + m * (2 * Real.pi) by ring,
    Real.cos_add_int_mul_two_pi]

/-- A bounded function that telescopes gives a lower bound. -/
lemma claim_of_sub (u : ℝ → ℝ) (B e L : ℝ) (hB : ∀ x, |u x| ≤ B)
    (h : ∀ x y, e ≤ energy x y + u x - u y) (hL : L < e) : Claim L := by
  obtain ⟨N, hN⟩ := exists_nat_gt (2 * B / (e - L))
  --> N : ℕ;  hN : 2 * B / (e - L) < ↑N
  refine Filter.eventually_atTop.2 ⟨N, fun k hk x => ?_⟩
  --> k : ℕ;  hk : N ≤ k;  x : ℕ → ℝ  ⊢ ↑k * L ≤ ∑ i ∈ range k, energy (x i) (x (i + 1))
  have key : ∀ k : ℕ, k * e ≤ ∑ i ∈ range k, energy (x i) (x (i + 1)) + u (x 0) - u (x k) := by
    intro k
    --> hk : N ≤ k✝
    induction k with
    --> hk : N ≤ k  ⊢ ↑0 * e ≤ ∑ i ∈ range 0, energy (x i) (x (i + 1)) + u (x 0) - u (x 0)
    | zero => simp
    --> ih : ↑k * e ≤ ∑ i ∈ range k, energy (x i) (x (i + 1)) + u (x 0) - u (x k)
    --> ⊢ ↑(k + 1) * e ≤ ∑ i ∈ range (k + 1), energy (x i) (x (i + 1)) + u (x 0) - u (x (k + 1))
    | succ k ih => rw [sum_range_succ]; push_cast; /-> ⊢ (↑k + 1) * e ≤ ∑ x_1 ∈ range k, energy (x x_1) (x (x_1 + 1)) + energy (x k) (x (k + 1)) + u (x 0) - u (x (k + 1)) -/ linarith [h (x k) (x (k + 1))]
  have h1 : 2 * B / (e - L) < k := hN.trans_le (by exact_mod_cast hk)
  rw [div_lt_iff₀ (by linarith)] at h1
  --> h1 : 2 * B < ↑k * (e - L)
  linarith [key k, (abs_le.1 (hB (x 0))).2, (abs_le.1 (hB (x k))).1]

/-- An arrangement along which the energy telescopes gives an upper bound. -/
lemma not_claim_of_super (x u : ℕ → ℝ) (B e U : ℝ) (hB : ∀ i, |u i| ≤ B)
    (h : ∀ i, energy (x i) (x (i + 1)) + u i - u (i + 1) ≤ e) (hU : e < U) : ¬Claim U := by
  intro hc
  --> hc : Claim U  ⊢ False
  obtain ⟨N, hN⟩ := exists_nat_gt (2 * B / (U - e))
  --> N : ℕ;  hN : 2 * B / (U - e) < ↑N
  obtain ⟨k, h0, hk⟩ := (hc.and (Filter.eventually_ge_atTop N)).exists
  --> k : ℕ;  h0 : ∀ (x : ℕ → ℝ), ↑k * U ≤ ∑ i ∈ range k, energy (x i) (x (i + 1));  hk : N ≤ k
  have key : ∀ k : ℕ, ∑ i ∈ range k, energy (x i) (x (i + 1)) + u 0 - u k ≤ k * e := by
    intro k
    --> h0 : ∀ (x : ℕ → ℝ), ↑k✝ * U ≤ ∑ i ∈ range k✝, energy (x i) (x (i + 1));  hk : N ≤ k✝
    induction k with
    --> h0 : ∀ (x : ℕ → ℝ), ↑k * U ≤ ∑ i ∈ range k, energy (x i) (x (i + 1));  hk : N ≤ k
    --> ⊢ ∑ i ∈ range 0, energy (x i) (x (i + 1)) + u 0 - u 0 ≤ ↑0 * e
    | zero => simp
    --> ih : ∑ i ∈ range k, energy (x i) (x (i + 1)) + u 0 - u k ≤ ↑k * e
    --> ⊢ ∑ i ∈ range (k + 1), energy (x i) (x (i + 1)) + u 0 - u (k + 1) ≤ ↑(k + 1) * e
    | succ k ih => rw [sum_range_succ]; push_cast; /-> ⊢ ∑ x_1 ∈ range k, energy (x x_1) (x (x_1 + 1)) + energy (x k) (x (k + 1)) + u 0 - u (k + 1) ≤ (↑k + 1) * e -/ linarith [h k]
  have h1 : 2 * B / (U - e) < k := hN.trans_le (by exact_mod_cast hk)
  rw [div_lt_iff₀ (by linarith)] at h1
  --> h1 : 2 * B < ↑k * (U - e)
  linarith [key k, h0 x, (abs_le.1 (hB 0)).1, (abs_le.1 (hB k)).2]

/-- A periodic arrangement gives an upper bound. -/
lemma not_claim_of_periodic (p : ℕ) (hp : 0 < p) (y : ℕ → ℝ) (J : ℕ → ℕ) (U : ℝ)
    (h : ∑ i ∈ range p, ((y ((i + 1) % p) + J i - y i - a) ^ 2 / 2 + V (y i)) < p * U) :
    ¬Claim U := by
  intro hc
  --> hc : Claim U  ⊢ False
  obtain ⟨N, hN⟩ := Filter.eventually_atTop.1 hc
  --> N : ℕ;  hN : ∀ (b : ℕ), N ≤ b → ∀ (x : ℕ → ℝ), ↑b * U ≤ ∑ i ∈ range b, energy (x i) (x (i + 1))
  set g : ℕ → ℝ := fun i => (y ((i + 1) % p) + J i - y i - a) ^ 2 / 2 + V (y i) with hg
  have h1 := hN ((N + 1) * p) (by nlinarith)
    (fun i => y (i % p) + ((∑ k ∈ range i, (J (k % p) : ℤ) : ℤ) : ℝ))
  --> h1 : ↑((N + 1) * p) * U ≤ ∑ i ∈ range ((N + 1) * p), energy (y (i % p) + ↑(∑ k ∈ range i, ↑(J (k % p)))) (y ((i + 1) % p) + ↑(∑ k ∈ range (i + 1), ↑(J (k % p))))
  rw [sum_congr rfl (g := fun i => g (i % p))] at h1
  swap
  --> ⊢ ∀ x ∈ range ((N + 1) * p), energy (y (x % p) + ↑(∑ k ∈ range x, ↑(J (k % p)))) (y ((x + 1) % p) + ↑(∑ k ∈ range (x + 1), ↑(J (k % p)))) = g (x % p)
  · intro i _
    --> i : ℕ;  a✝ : i ∈ range ((N + 1) * p)
    --> ⊢ energy (y (i % p) + ↑(∑ k ∈ range i, ↑(J (k % p)))) (y ((i + 1) % p) + ↑(∑ k ∈ range (i + 1), ↑(J (k % p)))) = g (i % p)
    rw [energy_eq, V_add_int, sum_range_succ]
    --> ⊢ (y ((i + 1) % p) + ↑(∑ x ∈ range i, ↑(J (x % p)) + ↑(J (i % p))) - … - a) ^ 2 / 2 + V (y (i % p)) = g (i % p)
    simp only [hg, Nat.mod_add_mod]; push_cast; /-> ⊢ (y ((i + 1) % p) + … - (y (i % p) + ∑ x ∈ range i, ↑(J (x % p))) - a) ^ 2 / 2 + V (y (i % p)) = (y ((i + 1) % p) + ↑(J (i % p)) - y (i % p) - a) ^ 2 / 2 + V (y (i % p)) -/ ring
  --> h1 : ↑((N + 1) * p) * U ≤ ∑ i ∈ range ((N + 1) * p), g (i % p)
  have h2 : ∀ k : ℕ, ∑ i ∈ range (k * p), g (i % p) = k * ∑ i ∈ range p, g i := by
    intro k
    --> k : ℕ
    induction k with
    --> ⊢ ∑ i ∈ range (0 * p), g (i % p) = ↑0 * ∑ i ∈ range p, g i
    | zero => simp
    | succ k ih =>
      --> ih : ∑ i ∈ range (k * p), g (i % p) = ↑k * ∑ i ∈ range p, g i
      --> ⊢ ∑ i ∈ range ((k + 1) * p), g (i % p) = ↑(k + 1) * ∑ i ∈ range p, g i
      rw [Nat.succ_mul, sum_range_add, ih, sum_congr rfl (f := fun x => g ((k * p + x) % p)) (g := g)]
      --> ⊢ ↑k * ∑ i ∈ range p, g i + (range p).sum g = ↑(k + 1) * ∑ i ∈ range p, g i
      · push_cast; /-> ⊢ ↑k * ∑ i ∈ range p, g i + (range p).sum g = (↑k + 1) * ∑ i ∈ range p, g i -/ ring
      --> ⊢ ∀ x ∈ range p, g ((k * p + x) % p) = g x
      · intro i hi; /-> i : ℕ;  hi : i ∈ range p  ⊢ g ((k * p + i) % p) = g i -/ simp [Nat.mod_eq_of_lt (mem_range.1 hi)]
  rw [h2] at h1
  --> h1 : ↑((N + 1) * p) * U ≤ ↑(N + 1) * ∑ i ∈ range p, g i
  push_cast at h1
  --> h1 : (↑N + 1) * ↑p * U ≤ (↑N + 1) * ∑ i ∈ range p, g i
  have : (0 : ℝ) < N + 1 := by positivity
  nlinarith

end FK

/-! # Young's inequality for an increasing polygon -/

namespace FK
open Numerics Finset

lemma nonneg_of_deriv {f g : ℝ → ℝ} (hf : ∀ t, HasDerivAt f (g t) t) (h0 : f 0 = 0)
    (hg : ∀ t, 0 ≤ t → 0 ≤ g t) (t : ℝ) (ht : 0 ≤ t) : 0 ≤ f t := by
  rcases ht.eq_or_lt with rfl | ht
  --> ht : 0 ≤ 0  ⊢ 0 ≤ f 0
  · exact h0.ge
  --> ht : 0 < t
  obtain ⟨c, hc, e⟩ := exists_hasDerivAt_eq_slope f g ht
    (fun x _ => (hf x).continuousAt.continuousWithinAt) (fun x _ => hf x)
  --> c : ℝ;  hc : c ∈ Set.Ioo 0 t;  e : g c = (f t - f 0) / (t - 0)
  have := hg c hc.1.le
  --> this : 0 ≤ g c
  rw [e, h0, le_div_iff₀ (by linarith)] at this
  --> this : 0 * (t - 0) ≤ f t - 0
  linarith

lemma cos_taylor_pos (x t : ℝ) (ht : 0 ≤ t) :
    0 ≤ Real.cos x - Real.sin x * t - Real.cos x / 2 * t ^ 2 + t ^ 3 / 6 - Real.cos (x + t) := by
  have d := fun t : ℝ => hasDerivAt_id' t
  --> d : ∀ (t : ℝ), HasDerivAt (fun x => x) 1 t
  have h2 := nonneg_of_deriv (f := fun t => -Real.cos x + t + Real.cos (x + t))
    (g := fun t => 1 - Real.sin (x + t))
    (fun t => (((d t).const_add _).fun_add ((d t).const_add x).cos).congr_deriv (by ring))
    (by simp) (fun t _ => by linarith [Real.sin_le_one (x + t)])
  --> h2 : ∀ (t : ℝ), 0 ≤ t → 0 ≤ -Real.cos x + t + Real.cos (x + t)
  have h1 := nonneg_of_deriv (f := fun t => -Real.sin x - Real.cos x * t + t ^ 2 / 2 + Real.sin (x + t))
    (fun t => (((((d t).const_mul _).const_sub _).fun_add ((hasDerivAt_pow 2 t).div_const 2)).fun_add
      ((d t).const_add x).sin).congr_deriv (by simp)) (by simp) h2
  --> h1 : ∀ (t : ℝ), 0 ≤ t → 0 ≤ -Real.sin x - Real.cos x * t + t ^ 2 / 2 + Real.sin (x + t)
  exact nonneg_of_deriv
    (f := fun t => Real.cos x - Real.sin x * t - Real.cos x / 2 * t ^ 2 + t ^ 3 / 6 - Real.cos (x + t))
    (fun t => ((((((d t).const_mul _).const_sub _).fun_sub ((hasDerivAt_pow 2 t).const_mul _)).fun_add
      ((hasDerivAt_pow 3 t).div_const 6)).fun_sub ((d t).const_add x).cos).congr_deriv (by simp; /-> ht : 0 ≤ t✝  ⊢ -Real.sin x - Real.cos x / 2 * (2 * t) + 3 * t ^ 2 / 6 = -Real.sin x - Real.cos x * t + t ^ 2 / 2 -/ ring))
    (by simp) h1 t ht

lemma cos_taylor (x t : ℝ) :
    Real.cos (x + t) ≤ Real.cos x - Real.sin x * t - Real.cos x / 2 * t ^ 2 + |t| * t ^ 2 / 6 := by
  rcases le_total 0 t with h | h
  --> h : 0 ≤ t
  · rw [abs_of_nonneg h]; /-> ⊢ Real.cos (x + t) ≤ Real.cos x - Real.sin x * t - Real.cos x / 2 * t ^ 2 + t * t ^ 2 / 6 -/ linarith [cos_taylor_pos x t h]
  --> h : t ≤ 0
  · have := cos_taylor_pos (-x) (-t) (by linarith)
    --> this : 0 ≤ Real.cos (-x) - Real.sin (-x) * -t - Real.cos (-x) / 2 * (-t) ^ 2 + (-t) ^ 3 / 6 - Real.cos (-x + -t)
    rw [← neg_add, Real.cos_neg, Real.cos_neg, Real.sin_neg] at this
    --> this : 0 ≤ Real.cos x - -Real.sin x * -t - Real.cos x / 2 * (-t) ^ 2 + (-t) ^ 3 / 6 - Real.cos (x + t)
    rw [abs_of_nonpos h]; /-> ⊢ Real.cos (x + t) ≤ Real.cos x - Real.sin x * t - Real.cos x / 2 * t ^ 2 + -t * t ^ 2 / 6 -/ linarith

lemma V_taylor (x t h : ℝ) (ht : |t| ≤ h) :
    V x + V1 x * t + (V2 x - 2.1 * K * h) * t ^ 2 / 2 ≤ V (x + t) := by
  have hp := Real.pi_pos
  --> hp : 0 < Real.pi
  have hK := K_nonneg
  --> hK : 0 ≤ K
  have h1 := cos_taylor (2 * Real.pi * x) (2 * Real.pi * t)
  --> h1 : Real.cos (2 * Real.pi * x + 2 * Real.pi * t) ≤ Real.cos (2 * Real.pi * x) - Real.sin (2 * Real.pi * x) * (2 * Real.pi * t) - Real.cos (2 * Real.pi * x) / 2 * (2 * Real.pi * t) ^ 2 + |2 * Real.pi * t| * (2 * Real.pi * t) ^ 2 / 6
  have h2 : |2 * Real.pi * t| ≤ 6.3 * h := by
    rw [abs_mul, abs_of_pos (by positivity)]
    --> ⊢ 2 * Real.pi * |t| ≤ 6.3 * h
    gcongr; /-> ⊢ 2 * Real.pi ≤ 6.3 -/ linarith [Real.pi_lt_d2]
  have h3 := mul_le_mul_of_nonneg_right h2 (sq_nonneg (2 * Real.pi * t))
  --> h3 : |2 * Real.pi * t| * (2 * Real.pi * t) ^ 2 ≤ 6.3 * h * (2 * Real.pi * t) ^ 2
  have e : V x + V1 x * t + (V2 x - 2.1 * K * h) * t ^ 2 / 2 = K * (1 - (Real.cos (2 * Real.pi * x)
      - Real.sin (2 * Real.pi * x) * (2 * Real.pi * t) - Real.cos (2 * Real.pi * x) / 2 * (2 * Real.pi * t) ^ 2
      + 6.3 * h * (2 * Real.pi * t) ^ 2 / 6)) / (2 * Real.pi) ^ 2 := by
    unfold V V1 V2; field_simp; /-> ⊢ K * (1 - Real.cos (2 * Real.pi * x) + 2 * Real.pi * Real.sin (2 * Real.pi * x) * t + 2 * Real.pi ^ 2 * t ^ 2 * (Real.cos (2 * Real.pi * x) - 2.1 * h)) * 6 = K * (6 - ((Real.cos (2 * Real.pi * x) - 2 * Real.pi * Real.sin (2 * Real.pi * x) * t - 2 * Real.pi ^ 2 * Real.cos (2 * Real.pi * x) * t ^ 2) * 6 + 2 ^ 2 * Real.pi ^ 2 * t ^ 2 * h * 6.3)) -/ ring
  rw [e, V, mul_add (2 * Real.pi)]
  --> ⊢ K * (1 - (Real.cos (2 * Real.pi * x) - Real.sin (2 * Real.pi * x) * (2 * Real.pi * t) - Real.cos (2 * Real.pi * x) / 2 * (2 * Real.pi * t) ^ 2 + 6.3 * h * (2 * Real.pi * t) ^ 2 / 6)) / (2 * Real.pi) ^ 2 ≤ K * (1 - Real.cos (2 * Real.pi * x + 2 * Real.pi * t)) / (2 * Real.pi) ^ 2
  gcongr
  --> ⊢ … ≤ Real.cos (2 * Real.pi * x) - Real.sin (2 * Real.pi * x) * (2 * Real.pi * t) - Real.cos (2 * Real.pi * x) / 2 * (2 * Real.pi * t) ^ 2 + 6.3 * h * (2 * Real.pi * t) ^ 2 / 6
  linarith

def Shape : Prop := 0 < n ∧ ∀ j, j < n → 0 < dX j ∧ 0 < dY j ∧ dY j ≤ 1 ∧ Y (Numerics.first j) ≤ X j + 3 ∧
  X (j + 1) + 3 < Y (Numerics.first j + Numerics.count j)

lemma W_succ (j : ℕ) : W (j + 1) = W j + dX j * (P j + (dY j - dX j) / 2) := by
  rw [W]; /-> ⊢ (if j + 1 = 0 then 0 else W (j + 1 - 1) + dX (j + 1 - 1) * (P (j + 1 - 1) + (dY (j + 1 - 1) - dX (j + 1 - 1)) / 2)) = … -/ simp

lemma W_zero : W 0 = 0 := by rw [W]; /-> ⊢ (if 0 = 0 then 0 else W (0 - 1) + dX (0 - 1) * (P (0 - 1) + (dY (0 - 1) - dX (0 - 1)) / 2)) = 0 -/ simp

lemma low_le (j l : ℕ) {lo hi s : ℝ} (h1 : lo ≤ s) (h2 : s ≤ hi) :
    low j l lo hi ≤ V (X j + s) + uf (l % n) (s + off j l) - wf j s := by
  have key : ∀ r1 r2 t h : ℝ, |t| ≤ h → -|r1| * h + min r2 0 * h ^ 2 / 2 ≤ r1 * t + r2 * t ^ 2 / 2 := by
    intro r1 r2 t h ht
    --> r1 r2 t h : ℝ;  ht : |t| ≤ h
    have a1 : |r1 * t| ≤ |r1| * h := by rw [abs_mul]; /-> ⊢ |r1| * |t| ≤ |r1| * h -/ gcongr
    have a2 : t ^ 2 ≤ h ^ 2 := sq_le_sq' (abs_le.1 ht).1 (abs_le.1 ht).2
    have a3 := mul_le_mul_of_nonpos_left a2 (min_le_right r2 0)
    --> a3 : min r2 0 * h ^ 2 ≤ min r2 0 * t ^ 2
    have a4 := mul_le_mul_of_nonneg_right (min_le_left r2 0) (sq_nonneg t)
    --> a4 : min r2 0 * t ^ 2 ≤ r2 * t ^ 2
    linarith [(abs_le.1 a1).1]
  have ht : |s - (lo + hi) / 2| ≤ (hi - lo) / 2 := abs_le.2 ⟨by linarith, by linarith⟩
  simp only [low]
  --> ⊢ V (X j + (lo + hi) / 2) + uf (l % n) ((lo + hi) / 2 + off j l) - wf j ((lo + hi) / 2) - |V1 (X j + (lo + hi) / 2) + P (l % n) + u2 (l % n) * ((lo + hi) / 2 + off j l) - P j - w2 j * ((lo + hi) / 2)| * ((hi - lo) / 2) + min (V2 (X j + (lo + hi) / 2) + u2 (l % n) - w2 j - 2.1 * K * ((hi - lo) / 2)) 0 * ((hi - lo) / 2) ^ 2 / 2 ≤ …
  generalize (lo + hi) / 2 = m at *
  --> m : ℝ;  ht : |s - m| ≤ (hi - lo) / 2
  --> ⊢ V (X j + m) + uf (l % n) (m + off j l) - wf j m - |V1 (X j + m) + P (l % n) + u2 (l % n) * (m + off j l) - P j - w2 j * m| * ((hi - lo) / 2) + min (V2 (X j + m) + u2 (l % n) - w2 j - 2.1 * K * ((hi - lo) / 2)) 0 * ((hi - lo) / 2) ^ 2 / 2 ≤ …
  generalize (hi - lo) / 2 = h at *
  --> h : ℝ;  ht : |s - m| ≤ h
  --> ⊢ … - … * h + min (V2 (X j + m) + u2 (l % n) - w2 j - 2.1 * K * h) 0 * h ^ 2 / 2 ≤ …
  have b1 := V_taylor (X j + m) _ _ ht
  --> b1 : V (X j + m) + V1 (X j + m) * (s - m) + (V2 (X j + m) - 2.1 * K * h) * (s - m) ^ 2 / 2 ≤ V (X j + m + (s - m))
  rw [show X j + m + (s - m) = X j + s by ring] at b1
  --> b1 : V (X j + m) + V1 (X j + m) * (s - m) + (V2 (X j + m) - 2.1 * K * h) * (s - m) ^ 2 / 2 ≤ V (X j + s)
  have b2 := key (V1 (X j + m) + P (l % n) + u2 (l % n) * (m + off j l) - P j - w2 j * m)
    (V2 (X j + m) + u2 (l % n) - w2 j - 2.1 * K * h) _ _ ht
  --> b2 : -|V1 (X j + m) + P (l % n) + u2 (l % n) * (m + off j l) - P j - w2 j * m| * h + min (V2 (X j + m) + u2 (l % n) - w2 j - 2.1 * K * h) 0 * h ^ 2 / 2 ≤ (V1 (X j + m) + P (l % n) + u2 (l % n) * (m + off j l) - P j - w2 j * m) * (s - m) + (V2 (X j + m) + u2 (l % n) - w2 j - 2.1 * K * h) * (s - m) ^ 2 / 2
  unfold uf wf
  --> ⊢ V (X j + m) + (W (l % n) + P (l % n) ^ 2 / 2 + P (l % n) * (m + off j l) + u2 (l % n) * (m + off j l) ^ 2 / 2) - (W j + P j * m + w2 j * m ^ 2 / 2) - … + … ≤ V (X j + s) + (W (l % n) + P (l % n) ^ 2 / 2 + P (l % n) * (s + off j l) + u2 (l % n) * (s + off j l) ^ 2 / 2) - (W j + P j * s + w2 j * s ^ 2 / 2)
  linarith

/-- The slack in Young's inequality. -/
noncomputable def G (j : ℕ) (s : ℝ) (l : ℕ) (t : ℝ) : ℝ :=
  wf j s + (Y l + t - (X j + s) - a) ^ 2 / 2 - uf l t

lemma locate (f : ℕ → ℝ) (x : ℝ) (k : ℕ) (h0 : f 0 ≤ x) (h1 : x < f k) :
    ∃ j < k, f j ≤ x ∧ x < f (j + 1) := by
  induction k with
  | zero => linarith
  | succ k ih =>
    rcases le_or_gt (f k) x with h | h
    · exact ⟨k, by omega, h, h1⟩
    · obtain ⟨j, hj, h⟩ := ih h
      exact ⟨j, by omega, h⟩

section
variable (S : Shape)
include S

lemma X_per (j k : ℕ) : X (j + n * k) = X j + k := by
  unfold X; rw [Nat.add_mul_mod_self_left, Nat.add_mul_div_left _ _ S.1]; push_cast; /-> ⊢ xdata (j % n) 0 + xdata (j % n) 1 + (↑(j / n) + ↑k) = xdata (j % n) 0 + xdata (j % n) 1 + ↑(j / n) + ↑k -/ ring
lemma Y_per (j k : ℕ) : Y (j + n * k) = Y j + k := by
  unfold Y Y0; rw [Nat.add_mul_mod_self_left, Nat.add_mul_div_left _ _ S.1]; push_cast; /-> ⊢ ydata (j % n) 0 + ydata (j % n) 1 + (↑(j / n) + ↑k) + shift = ydata (j % n) 0 + ydata (j % n) 1 + ↑(j / n) + shift + ↑k -/ ring
lemma dX_per (j k : ℕ) : dX (j + n * k) = dX j := by
  unfold dX; rw [Nat.add_right_comm, X_per S, X_per S]; /-> ⊢ X (j + 1) + ↑k - (X j + ↑k) = X (j + 1) - X j -/ ring
lemma dY_per (j k : ℕ) : dY (j + n * k) = dY j := by
  unfold dY; rw [Nat.add_right_comm, Y_per S, Y_per S]; /-> ⊢ Y (j + 1) + ↑k - (Y j + ↑k) = Y (j + 1) - Y j -/ ring
lemma P_per (j k : ℕ) : P (j + n * k) = P j := by
  unfold P; rw [X_per S, Y_per S]; /-> ⊢ Y j + ↑k - (X j + ↑k) - a = Y j - X j - a -/ ring
lemma X_n : X n = X 0 + 1 := by simpa using X_per S 0 1

lemma W_n : W n = 0 := by
  have h : ∀ k, W k = ∑ j ∈ range k, dX j * (Y0 j + Y0 (j + 1) - X j - X (j + 1)) / 2
      + (shift - a) * (X k - X 0) := by
    intro k
    --> k : ℕ
    induction k with
    --> ⊢ W 0 = ∑ j ∈ range 0, dX j * (Y0 j + Y0 (j + 1) - X j - X (j + 1)) / 2 + (shift - a) * (X 0 - X 0)
    | zero => simp [W_zero]
    --> ih : W k = ∑ j ∈ range k, dX j * (Y0 j + Y0 (j + 1) - X j - X (j + 1)) / 2 + (shift - a) * (X k - X 0)
    --> ⊢ W (k + 1) = ∑ j ∈ range (k + 1), … + (shift - a) * (X (k + 1) - X 0)
    | succ k ih => rw [W_succ, ih, sum_range_succ]; simp only [P, dY, Y, dX]; /-> ⊢ ∑ j ∈ range k, (X (j + 1) - X j) * … / 2 + (shift - a) * (X k - X 0) + (X (k + 1) - X k) * (Y0 k + shift - X k - a + (Y0 (k + 1) + shift - (Y0 k + shift) - (X (k + 1) - X k)) / 2) = ∑ j ∈ range k, (X (j + 1) - X j) * (Y0 j + Y0 (j + 1) - X j - X (j + 1)) / 2 + (X (k + 1) - X k) * (Y0 k + Y0 (k + 1) - X k - X (k + 1)) / 2 + (shift - a) * (X (k + 1) - X 0) -/ ring
  rw [h, X_n S, shift]; /-> ⊢ ∑ j ∈ range n, dX j * (Y0 j + Y0 (j + 1) - X j - X (j + 1)) / 2 + (a - ∑ j ∈ range n, dX j * (Y0 j + Y0 (j + 1) - X j - X (j + 1)) / 2 - a) * (X 0 + 1 - X 0) = 0 -/ ring

lemma W_per (j k : ℕ) : W (j + n * k) = W j := by
  have h : ∀ j, W (j + n * 1) = W j := by
    intro j
    induction j with
    --> ⊢ W (0 + n * 1) = W 0
    | zero => simp [W_n S, W_zero]
    --> ih : W (j + n * 1) = W j  ⊢ W (j + 1 + n * 1) = W (j + 1)
    | succ j ih => rw [Nat.add_right_comm, W_succ, W_succ, ih, dX_per S, dY_per S, P_per S]
  induction k with
  --> ⊢ W (j + n * 0) = W j
  | zero => simp
  --> ih : W (j + n * k) = W j  ⊢ W (j + n * (k + 1)) = W j
  | succ k ih => rw [mul_add, ← add_assoc, h, ih]

lemma wf_per (j k : ℕ) (s : ℝ) : wf (j + n * k) s = wf j s := by
  simp only [wf, w2, W_per S, P_per S, dX_per S, dY_per S]
lemma uf_per (j k : ℕ) (s : ℝ) : uf (j + n * k) s = uf j s := by
  simp only [uf, u2, W_per S, P_per S, dX_per S, dY_per S]
lemma dY_mod (j : ℕ) : dY (j % n) = dY j := by rw [← dY_per S (j % n) (j / n), Nat.mod_add_div]
lemma Y_mod (j : ℕ) : Y j = Y (j % n) + (j / n : ℕ) := by rw [← Y_per S, Nat.mod_add_div]
lemma dX_pos (j : ℕ) : 0 < dX j := by
  rw [← Nat.mod_add_div j n, dX_per S]; /-> ⊢ 0 < dX (j % n) -/ exact (S.2 _ (Nat.mod_lt _ S.1)).1
lemma dY_pos (j : ℕ) : 0 < dY j := by
  rw [← dY_mod S]; /-> ⊢ 0 < dY (j % n) -/ exact (S.2 _ (Nat.mod_lt _ S.1)).2.1
lemma X_mono : Monotone X :=
  monotone_nat_of_le_succ fun j => by have := dX_pos S j; unfold dX at this; /-> this : 0 < X (j + 1) - X j  ⊢ X j ≤ X (j + 1) -/ linarith

lemma G_same (j : ℕ) (s t : ℝ) : G j s j t = (dY j * s - dX j * t) ^ 2 / (2 * dX j * dY j) := by
  have := dX_pos S j; have := dY_pos S j
  --> this✝ : 0 < dX j;  this : 0 < dY j
  unfold G wf uf w2 u2 P; field_simp; /-> ⊢ dY j * ((W j + (Y j - X j - a) * s) * dX j * 2 + s ^ 2 * (dY j - dX j) + dX j * (Y j + t - (X j + s) - a) ^ 2) - dX j * (dY j * (W j * 2 + (Y j - X j - a) ^ 2 + (Y j - X j - a) * 2 * t) + (dY j - dX j) * t ^ 2) = (s * dY j - dX j * t) ^ 2 -/ ring

lemma G_next (j l : ℕ) (s : ℝ) : G j s (l + 1) 0 = G j s l (dY l) := by
  have := dY_pos S l
  --> this : 0 < dY l
  have e1 : X (l + 1) = X l + dX l := by unfold dX; /-> ⊢ X (l + 1) = X l + (X (l + 1) - X l) -/ ring
  have e2 : Y (l + 1) = Y l + dY l := by unfold dY; /-> ⊢ Y (l + 1) = Y l + (Y (l + 1) - Y l) -/ ring
  unfold G uf; rw [W_succ]; unfold P u2; rw [e1, e2]; field_simp; /-> ⊢ wf j s * 2 + (Y l + dY l + 0 - (X j + s) - a) ^ 2 - (2 * W l + dX l * (2 * (Y l - X l - a) + (dY l - dX l)) + (Y l + dY l - (X l + dX l) - a) ^ 2 + 0 * 2 * (Y l + dY l - (X l + dX l) - a) + 0 ^ 2 * (1 - dX (l + 1) / dY (l + 1))) = wf j s * 2 + (Y l + dY l - (X j + s) - a) ^ 2 - (2 * W l + (Y l - X l - a) ^ 2 + dY l * 2 * (Y l - X l - a) + dY l * (dY l - dX l)) -/ ring

lemma G_right (j : ℕ) {s : ℝ} (hs : s ≤ dX j) (l : ℕ) (hl : j + 1 ≤ l) :
    ∀ t, 0 ≤ t → G j s j (dY j) ≤ G j s l t := by
  have step : ∀ l, j + 1 ≤ l → ∀ t, 0 ≤ t → G j s l 0 ≤ G j s l t := by
    intro l hl t ht
    --> hl✝ : j + 1 ≤ l✝;  t : ℝ;  ht : 0 ≤ t
    have h1 : 0 ≤ X l - X j - s := by have := X_mono S hl; unfold dX at hs; /-> hs : s ≤ X (j + 1) - X j;  this : X (j + 1) ≤ X l -/ linarith
    have h2 : 0 ≤ dX l / dY l := (div_pos (dX_pos S l) (dY_pos S l)).le
    unfold G uf u2 P
    --> ⊢ wf j s + (Y l + 0 - (X j + s) - a) ^ 2 / 2 - (W l + (Y l - X l - a) ^ 2 / 2 + (Y l - X l - a) * 0 + (1 - dX l / dY l) * 0 ^ 2 / 2) ≤ wf j s + (Y l + t - (X j + s) - a) ^ 2 / 2 - (W l + (Y l - X l - a) ^ 2 / 2 + (Y l - X l - a) * t + (1 - dX l / dY l) * t ^ 2 / 2)
    nlinarith [mul_nonneg h1 ht, mul_nonneg h2 (sq_nonneg t)]
  induction l, hl using Nat.le_induction with
  --> ⊢ ∀ (t : ℝ), 0 ≤ t → G j s j (dY j) ≤ G j s (j + 1) t
  | base => intro t ht; rw [← G_next S]; /-> t : ℝ;  ht : 0 ≤ t  ⊢ G j s (j + 1) 0 ≤ G j s (j + 1) t -/ exact step _ le_rfl t ht
  | succ l hl ih =>
    --> ih : ∀ (t : ℝ), 0 ≤ t → G j s j (dY j) ≤ G j s l t
    --> ⊢ ∀ (t : ℝ), 0 ≤ t → G j s j (dY j) ≤ G j s (l + 1) t
    intro t ht
    --> t : ℝ;  ht : 0 ≤ t
    have := step (l + 1) (by omega) t ht
    --> this : G j s (l + 1) 0 ≤ G j s (l + 1) t
    rw [G_next S] at this
    --> this : G j s l (dY l) ≤ G j s (l + 1) t
    exact (ih _ (dY_pos S l).le).trans this

lemma G_left (j : ℕ) {s : ℝ} (hs : 0 ≤ s) (d : ℕ) :
    ∀ l, l + 1 + d = j → ∀ t, t ≤ dY l → G j s j 0 ≤ G j s l t := by
  have step : ∀ l, l + 1 ≤ j → ∀ t, t ≤ dY l → G j s (l + 1) 0 ≤ G j s l t := by
    intro l hl t ht
    --> l : ℕ;  hl : l + 1 ≤ j;  t : ℝ;  ht : t ≤ dY l
    have h0 := dY_pos S l
    --> h0 : 0 < dY l
    have h1 : 0 ≤ X j + s - X l - dX l := by have := X_mono S hl; unfold dX; /-> this : X (l + 1) ≤ X j  ⊢ 0 ≤ X j + s - X l - (X (l + 1) - X l) -/ linarith
    have h2 : 0 ≤ dX l / dY l := (div_pos (dX_pos S l) h0).le
    have h3 : 0 ≤ dY l - t := by linarith
    have e : G j s l t = G j s l (dY l) + ((dY l - t) * (X j + s - X l - dX l) + dX l / dY l * (dY l - t) ^ 2 / 2) := by
      unfold G uf u2 P; field_simp; /-> ⊢ (wf j s * 2 + (Y l + t - (X j + s) - a) ^ 2) * dY l - ((2 * W l + (Y l - X l - a) ^ 2 + t * 2 * (Y l - X l - a)) * dY l + t ^ 2 * (dY l - dX l)) = dY l * (wf j s * 2 + (Y l + dY l - (X j + s) - a) ^ 2 - (2 * W l + (Y l - X l - a) ^ 2 + 2 * (Y l - X l - a) * dY l + dY l * (dY l - dX l))) + (dY l - t) * (2 * dY l * (X j + s - X l - dX l) + dX l * (dY l - t)) -/ ring
    rw [G_next S, e]
    --> ⊢ G j s l (dY l) ≤ G j s l (dY l) + ((dY l - t) * (X j + s - X l - dX l) + dX l / dY l * (dY l - t) ^ 2 / 2)
    exact le_add_of_nonneg_right (by positivity)
  induction d with
  --> ⊢ ∀ (l : ℕ), l + 1 + 0 = j → ∀ t ≤ dY l, G j s j 0 ≤ G j s l t
  | zero => rintro l rfl t ht; /-> l : ℕ;  step : ∀ (l_1 : ℕ), l_1 + 1 ≤ l + 1 + 0 → ∀ t ≤ dY l_1, G (l + 1 + 0) s (l_1 + 1) 0 ≤ G (l + 1 + 0) s l_1 t;  t : ℝ;  ht : t ≤ dY l  ⊢ G (l + 1 + 0) s (l + 1 + 0) 0 ≤ G (l + 1 + 0) s l t -/ exact step l le_rfl t ht
  | succ d ih =>
    --> ih : ∀ (l : ℕ), l + 1 + d = j → ∀ t ≤ dY l, G j s j 0 ≤ G j s l t
    --> ⊢ ∀ (l : ℕ), l + 1 + (d + 1) = j → ∀ t ≤ dY l, G j s j 0 ≤ G j s l t
    intro l hl t ht
    --> l : ℕ;  hl : l + 1 + (d + 1) = j;  t : ℝ;  ht : t ≤ dY l
    exact (ih (l + 1) (by omega) 0 (dY_pos S _).le).trans (step l (by omega) t ht)

lemma young_nat (j l : ℕ) {s t : ℝ} (hs : 0 ≤ s ∧ s ≤ dX j) (ht : 0 ≤ t ∧ t ≤ dY l) :
    0 ≤ G j s l t ∧ (dX j / 5 ≤ s → s ≤ 4 * dX j / 5 → l = j ∨ dX j * dY j / 50 ≤ G j s l t) := by
  have hx := dX_pos S j; have hy := dY_pos S j
  --> hx : 0 < dX j;  hy : 0 < dY j
  have h0 : ∀ t, 0 ≤ G j s j t := fun t => by rw [G_same S]; /-> ht : 0 ≤ t✝ ∧ t✝ ≤ dY l  ⊢ 0 ≤ (dY j * s - dX j * t) ^ 2 / (2 * dX j * dY j) -/ positivity
  have h1 : ∀ v, dX j / 5 ≤ v → dX j * dY j / 50 ≤ (dY j * v) ^ 2 / (2 * dX j * dY j) := by
    intro v hv
    --> v : ℝ;  hv : dX j / 5 ≤ v
    calc _ = (dY j * (dX j / 5)) ^ 2 / (2 * dX j * dY j) := by field_simp; /-> ⊢ 5 ^ 2 * 2 = 50 -/ ring
      _ ≤ _ := by gcongr
  rcases lt_trichotomy l j with h | rfl | h
  --> h : l < j
  · have := G_left S j hs.1 (j - (l + 1)) l (by omega) t ht.2
    --> this : G j s j 0 ≤ G j s l t
    refine ⟨(h0 _).trans this, fun a1 _ => Or.inr (le_trans ?_ this)⟩
    --> a1 : dX j / 5 ≤ s;  x✝ : s ≤ 4 * dX j / 5  ⊢ dX j * dY j / 50 ≤ G j s j 0
    rw [G_same S]; /-> ⊢ dX j * dY j / 50 ≤ (dY j * s - dX j * 0) ^ 2 / (2 * dX j * dY j) -/ exact (h1 s a1).trans_eq (by ring)
  --> hs : 0 ≤ s ∧ s ≤ dX l;  hx : 0 < dX l;  hy : 0 < dY l;  h0 : ∀ (t : ℝ), 0 ≤ G l s l t
  --> h1 : ∀ (v : ℝ), dX l / 5 ≤ v → dX l * dY l / 50 ≤ (dY l * v) ^ 2 / (2 * dX l * dY l)
  --> ⊢ 0 ≤ G l s l t ∧ (dX l / 5 ≤ s → s ≤ 4 * dX l / 5 → l = l ∨ dX l * dY l / 50 ≤ G l s l t)
  · exact ⟨h0 t, fun _ _ => Or.inl rfl⟩
  --> h : j < l
  · have := G_right S j hs.2 l h t ht.1
    --> this : G j s j (dY j) ≤ G j s l t
    refine ⟨(h0 _).trans this, fun _ a2 => Or.inr (le_trans ?_ this)⟩
    --> x✝ : dX j / 5 ≤ s;  a2 : s ≤ 4 * dX j / 5  ⊢ dX j * dY j / 50 ≤ G j s j (dY j)
    rw [G_same S]; /-> ⊢ dX j * dY j / 50 ≤ (dY j * s - dX j * dY j) ^ 2 / (2 * dX j * dY j) -/ exact (h1 (dX j - s) (by linarith)).trans_eq (by ring)

/-- Young's inequality, with a margin if `x` is in the middle of one side and `y` is on another. -/
lemma young {j l : ℕ} (hj : j < n) (hl : l < n) (m : ℤ) {s t g : ℝ} (hs : 0 ≤ s ∧ s ≤ dX j)
    (ht : 0 ≤ t ∧ t ≤ dY l) (hg : g = wf j s + (Y l + m + t - (X j + s) - a) ^ 2 / 2 - uf l t) :
    0 ≤ g ∧ (dX j / 5 ≤ s → s ≤ 4 * dX j / 5 → (l = j ∧ m = 0) ∨ dX j * dY j / 50 ≤ g) := by
  obtain ⟨b, c, rfl⟩ : ∃ b c : ℕ, m = b - c := ⟨m.toNat, (-m).toNat, by omega⟩
  --> ⊢ 0 ≤ g ∧ (dX j / 5 ≤ s → s ≤ 4 * dX j / 5 → l = j ∧ ↑b - ↑c = 0 ∨ dX j * dY j / 50 ≤ g)
  have h := young_nat S (j + n * c) (l + n * b) (s := s) (t := t) (by rwa [dX_per S]) (by rwa [dY_per S])
  --> h : 0 ≤ G (j + n * c) s (l + n * b) t ∧ (dX (j + n * c) / 5 ≤ s → s ≤ 4 * dX (j + n * c) / 5 → l + n * b = j + n * c ∨ dX (j + n * c) * dY (j + n * c) / 50 ≤ G (j + n * c) s (l + n * b) t)
  have e : G (j + n * c) s (l + n * b) t = g := by
    rw [hg, G, wf_per S, uf_per S, X_per S, Y_per S]; push_cast; /-> ⊢ wf j s + (Y l + ↑b + t - (X j + ↑c + s) - a) ^ 2 / 2 - uf l t = wf j s + (Y l + (↑b - ↑c) + t - (X j + s) - a) ^ 2 / 2 - uf l t -/ ring
  rw [e, dX_per S, dY_per S] at h
  --> h : 0 ≤ g ∧ (dX j / 5 ≤ s → s ≤ 4 * dX j / 5 → l + n * b = j + n * c ∨ dX j * dY j / 50 ≤ g)
  refine ⟨h.1, fun a1 a2 => (h.2 a1 a2).imp_left fun h => ?_⟩
  --> a1 : dX j / 5 ≤ s;  a2 : s ≤ 4 * dX j / 5;  h : l + n * b = j + n * c  ⊢ l = j ∧ ↑b - ↑c = 0
  have h1 : l = j := by simpa [Nat.mod_eq_of_lt hj, Nat.mod_eq_of_lt hl] using congrArg (· % n) h
  have : b = c := Nat.eq_of_mul_eq_mul_left S.1 (by omega)
  exact ⟨h1, by omega⟩

/-- Every point lies in one of the listed overlaps of a piece of `w` with a piece of `u`. -/
lemma cover (x : ℝ) : ∃ (j l : ℕ) (s : ℝ) (m m' : ℤ), j < n ∧ (∃ d < Numerics.count j, l = Numerics.first j + d) ∧
    x = X j + s + m ∧ x = Y (l % n) + (s + off j l) + m' ∧ (start j l ≤ s ∧ s ≤ finish j l) ∧
    (0 ≤ s ∧ s ≤ dX j) ∧ (0 ≤ s + off j l ∧ s + off j l ≤ dY (l % n)) := by
  set m := ⌊x - X 0⌋
  obtain ⟨j, hj, a1, a2⟩ := locate X (x - m) n (by linarith [Int.floor_le (x - X 0)])
    (by rw [X_n S]; /-> ⊢ x - ↑m < X 0 + 1 -/ linarith [Int.lt_floor_add_one (x - X 0)])
  --> j : ℕ;  hj : j < n;  a1 : X j ≤ x - ↑m;  a2 : x - ↑m < X (j + 1)
  obtain ⟨-, -, -, b1, b2⟩ := S.2 j hj
  --> b1 : Y (first j) ≤ X j + 3;  b2 : X (j + 1) + 3 < Y (first j + count j)
  obtain ⟨d, hd, c1, c2⟩ := locate (fun d => Y (Numerics.first j + d)) (x - m + 3) (Numerics.count j)
    (by simp only [add_zero]; linarith) (by linarith)
  --> d : ℕ;  hd : d < count j;  c1 : Y (first j + d) ≤ x - ↑m + 3;  c2 : x - ↑m + 3 < Y (first j + (d + 1))
  rw [← add_assoc] at c2
  --> c2 : x - ↑m + 3 < Y (first j + d + 1)
  have e := Y_mod S (Numerics.first j + d)
  --> e : Y (first j + d) = Y ((first j + d) % n) + ↑((first j + d) / n)
  refine ⟨j, Numerics.first j + d, x - m - X j, m, m - 3 + ((Numerics.first j + d) / n : ℕ), hj, ⟨d, hd, rfl⟩, by ring, ?_, ?_⟩
  --> ⊢ x = Y ((first j + d) % n) + (x - ↑m - X j + off j (first j + d)) + ↑(m - 3 + ↑((first j + d) / n))
  · rw [Int.cast_add, Int.cast_natCast, off, e]; push_cast; /-> ⊢ x = Y ((first j + d) % n) + (x - ↑m - X j + (X j + 3 - (Y ((first j + d) % n) + ↑((first j + d) / n)))) + (↑m - 3 + ↑((first j + d) / n)) -/ ring
  --> ⊢ (start j (first j + d) ≤ x - ↑m - X j ∧ x - ↑m - X j ≤ finish j (first j + d)) ∧ (0 ≤ x - ↑m - X j ∧ x - ↑m - X j ≤ dX j) ∧ 0 ≤ x - ↑m - X j + off j (first j + d) ∧ x - ↑m - X j + off j (first j + d) ≤ dY ((first j + d) % n)
  · simp only [start, finish, max_le_iff, le_min_iff, dY_mod S]
    --> ⊢ ((0 ≤ x - ↑m - X j ∧ -off j (first j + d) ≤ x - ↑m - X j) ∧ x - ↑m - X j ≤ dX j ∧ x - ↑m - X j ≤ dY (first j + d) - off j (first j + d)) ∧ … ∧ … ∧ x - ↑m - X j + off j (first j + d) ≤ dY (first j + d)
    unfold off dX dY
    --> ⊢ ((0 ≤ x - ↑m - X j ∧ -(X j + 3 - Y (first j + d)) ≤ x - ↑m - X j) ∧ x - ↑m - X j ≤ X (j + 1) - X j ∧ x - ↑m - X j ≤ Y (first j + d + 1) - Y (first j + d) - (X j + 3 - Y (first j + d))) ∧ (0 ≤ x - ↑m - X j ∧ x - ↑m - X j ≤ X (j + 1) - X j) ∧ 0 ≤ x - ↑m - X j + (X j + 3 - Y (first j + d)) ∧ x - ↑m - X j + (X j + 3 - Y (first j + d)) ≤ Y (first j + d + 1) - Y (first j + d)
    refine ⟨⟨⟨?_, ?_⟩, ?_, ?_⟩, ⟨?_, ?_⟩, ?_, ?_⟩ <;> linarith

lemma uf_bounded : ∃ B, ∀ l t, 0 ≤ t ∧ t ≤ dY (l % n) → |uf (l % n) t| ≤ B := by
  have h : ∀ l, ∃ B, ∀ t ∈ Set.Icc 0 (dY l), ‖uf l t‖ ≤ B := fun l =>
    isCompact_Icc.exists_bound_of_continuousOn (by unfold uf; /-> l : ℕ  ⊢ ContinuousOn (fun t => W l + P l ^ 2 / 2 + P l * t + u2 l * t ^ 2 / 2) (Set.Icc 0 (dY l)) -/ fun_prop)
  choose B hB using h
  --> B : ℕ → ℝ;  hB : ∀ (l : ℕ), ∀ t ∈ Set.Icc 0 (dY l), ‖uf l t‖ ≤ B l
  exact ⟨∑ l ∈ range n, |B l|, fun l t ht => ((hB _ t ht).trans (le_abs_self _)).trans
    (single_le_sum (f := fun l => |B l|) (fun _ _ => abs_nonneg _) (mem_range.2 (Nat.mod_lt _ S.1)))⟩

end
end FK

/-! # The listed periodic state is exactly optimal

Any `y` within `tau` of the listed state, with forces at most `ρ`, has an energy per atom within `10^15 ρ²` of the least. -/

namespace FK
open Numerics Finset

noncomputable def stretch (y : ℕ → ℝ) (i : ℕ) : ℝ := y (nxt i) + jump i - y i - a

lemma q_pos : 0 < q := by unfold q; /-> ⊢ 0 < 37 -/ norm_num
lemma nxt_lt (i : ℕ) : nxt i < q := Nat.mod_lt _ q_pos
lemma tau_pos : 0 < tau := by unfold tau; positivity
lemma tau_le : tau ≤ 1 / 100 := by unfold tau; /-> ⊢ 1 / 10 ^ 29 ≤ 1 / 100 -/ norm_num

lemma abs_mul_le' {x y b c : ℝ} (h1 : |x| ≤ b) (h2 : |y| ≤ c) : |x * y| ≤ b * c := by
  rw [abs_mul]; exact mul_le_mul h1 h2 (abs_nonneg _) ((abs_nonneg _).trans h1)

lemma K_abs : |K| ≤ 6 := by rw [abs_of_nonneg K_nonneg]; /-> ⊢ K ≤ 6 -/ exact K_le

lemma K_div : |K / (2 * Real.pi)| ≤ 1 := by
  rw [abs_div, abs_of_pos Real.two_pi_pos, div_le_one Real.two_pi_pos]
  --> ⊢ |K| ≤ 2 * Real.pi
  linarith [K_abs, Real.pi_gt_three]

lemma V1_le (x : ℝ) : |V1 x| ≤ 1 := by
  convert abs_mul_le' K_div (Real.abs_sin_le_one (2 * Real.pi * x)) using 2
  --> ⊢ V1 x = K / (2 * Real.pi) * Real.sin (2 * Real.pi * x)
  · unfold V1; /-> ⊢ K * Real.sin (2 * Real.pi * x) / (2 * Real.pi) = K / (2 * Real.pi) * Real.sin (2 * Real.pi * x) -/ ring
  --> ⊢ 1 = 1 * 1
  · ring

lemma V_lip {x y e : ℝ} (h : |x - y| ≤ e) :
    |V x - V y| ≤ e ∧ |V1 x - V1 y| ≤ 6 * e ∧ |V2 x - V2 y| ≤ 50 * e := by
  have hp := Real.two_pi_pos
  --> hp : 0 < 2 * Real.pi
  have he := (abs_nonneg _).trans h
  --> he : 0 ≤ e
  have h0 : |2 * Real.pi * x - 2 * Real.pi * y| ≤ 2 * Real.pi * e := by
    rw [← mul_sub]; /-> ⊢ |2 * Real.pi * (x - y)| ≤ 2 * Real.pi * e -/ exact abs_mul_le' (abs_of_pos hp).le h
  have hc := (Real.abs_cos_sub_cos_le _ _).trans h0
  --> hc : |Real.cos (2 * Real.pi * x) - Real.cos (2 * Real.pi * y)| ≤ 2 * Real.pi * e
  have hs := (Real.abs_sin_sub_sin_le _ _).trans h0
  --> hs : |Real.sin (2 * Real.pi * x) - Real.sin (2 * Real.pi * y)| ≤ 2 * Real.pi * e
  have hd : ∀ v, |v| ≤ 2 * Real.pi * e → |v / (2 * Real.pi)| ≤ e := fun v hv => by
    --> v : ℝ;  hv : |v| ≤ 2 * Real.pi * e  ⊢ |v / (2 * Real.pi)| ≤ e
    rwa [abs_div, abs_of_pos hp, div_le_iff₀' hp]
  refine ⟨?_, ?_, ?_⟩
  --> ⊢ |V x - V y| ≤ e
  · rw [abs_sub_comm]
    --> ⊢ |V y - V x| ≤ e
    convert abs_mul_le' K_div (hd _ hc) using 2
    --> ⊢ V y - V x = K / (2 * Real.pi) * ((Real.cos (2 * Real.pi * x) - Real.cos (2 * Real.pi * y)) / (2 * Real.pi))
    · unfold V; /-> ⊢ K * (1 - Real.cos (2 * Real.pi * y)) / (2 * Real.pi) ^ 2 - K * (1 - Real.cos (2 * Real.pi * x)) / (2 * Real.pi) ^ 2 = … -/ ring
    --> ⊢ e = 1 * e
    · ring
  --> ⊢ |V1 x - V1 y| ≤ 6 * e
  · convert abs_mul_le' K_abs (hd _ hs) using 2
    --> ⊢ V1 x - V1 y = K * ((Real.sin (2 * Real.pi * x) - Real.sin (2 * Real.pi * y)) / (2 * Real.pi))
    unfold V1; /-> ⊢ K * Real.sin (2 * Real.pi * x) / (2 * Real.pi) - K * Real.sin (2 * Real.pi * y) / (2 * Real.pi) = … -/ ring
  --> ⊢ |V2 x - V2 y| ≤ 50 * e
  · unfold V2; rw [← mul_sub]
    --> ⊢ |K * (Real.cos (2 * Real.pi * x) - Real.cos (2 * Real.pi * y))| ≤ 50 * e
    exact (abs_mul_le' K_abs hc).trans (by nlinarith [Real.pi_lt_four])

lemma cyclic (A g : ℕ → ℝ) (c e ε : ℝ) (he : ∑ i ∈ range q, g i = q * e)
    (h : ∀ i < q, |g i + A i - A (nxt i) - c| ≤ ε) :
    e ≤ c + ε ∧ ∃ α : ℕ → ℝ, ∀ i < q, |α i| ≤ q * (2 * ε) ∧ α (nxt i) = α i + (g i + A i - A (nxt i) - e) := by
  have hq : (0 : ℝ) < q := by exact_mod_cast q_pos
  have hA : ∑ i ∈ range q, A (nxt i) = ∑ i ∈ range q, A i := by
    obtain ⟨k, hk⟩ : ∃ k, q = k + 1 := ⟨q - 1, by have := q_pos; /-> this : 0 < q  ⊢ q = q - 1 + 1 -/ omega⟩
    simp only [nxt, hk]
    --> ⊢ ∑ x ∈ range (k + 1), A ((x + 1) % (k + 1)) = ∑ x ∈ range (k + 1), A x
    rw [sum_range_succ, sum_range_succ' A, Nat.mod_self]
    --> ⊢ ∑ x ∈ range k, A ((x + 1) % (k + 1)) + A 0 = ∑ k ∈ range k, A (k + 1) + A 0
    congr 1
    --> ⊢ ∑ x ∈ range k, A ((x + 1) % (k + 1)) = ∑ k ∈ range k, A (k + 1)
    exact sum_congr rfl fun i hi => by rw [Nat.mod_eq_of_lt (by simpa using hi)]
  have hS : ∀ c, ∑ i ∈ range q, (g i + A i - A (nxt i) - c) = q * (e - c) := fun c => by
    --> h : ∀ i < q, |g i + A i - A (nxt i) - c✝| ≤ ε
    --> ⊢ ∑ i ∈ range q, (g i + A i - A (nxt i) - c) = ↑q * (e - c)
    simp only [sum_sub_distrib, sum_add_distrib, hA, he, sum_const, card_range, nsmul_eq_mul]; /-> ⊢ ↑q * e + ∑ x ∈ range q, A x - ∑ x ∈ range q, A x - ↑q * c = ↑q * (e - c) -/ ring
  have hb : ∀ (f : ℕ → ℝ) (k : ℕ) (b : ℝ), (∀ i < k, |f i| ≤ b) → |∑ i ∈ range k, f i| ≤ k * b := fun f k b h =>
    (abs_sum_le_sum_abs _ _).trans (by simpa using sum_le_sum fun i hi => h i (mem_range.1 hi))
  have h1 : |e - c| ≤ ε := by
    have := hb _ _ _ h
    --> this : |∑ i ∈ range q, (g i + A i - A (nxt i) - c)| ≤ ↑q * ε
    rw [hS, abs_mul, abs_of_pos hq] at this
    --> this : ↑q * |e - c| ≤ ↑q * ε
    exact le_of_mul_le_mul_left this hq
  have hε := (abs_nonneg _).trans h1
  --> hε : 0 ≤ ε
  rw [abs_le] at h1
  --> h1 : -ε ≤ e - c ∧ e - c ≤ ε
  refine ⟨by linarith, fun k => ∑ i ∈ range k, (g i + A i - A (nxt i) - e), fun k hk => ⟨?_, ?_⟩⟩
  --> k : ℕ;  hk : k < q  ⊢ |(fun k => ∑ i ∈ range k, (g i + A i - A (nxt i) - e)) k| ≤ ↑q * (2 * ε)
  · refine (hb _ _ (2 * ε) fun i hi => ?_).trans (by gcongr)
    --> i : ℕ;  hi : i < k  ⊢ |g i + A i - A (nxt i) - e| ≤ 2 * ε
    have := abs_le.1 (h i (by omega))
    --> this : -ε ≤ g i + A i - A (nxt i) - c ∧ g i + A i - A (nxt i) - c ≤ ε
    exact abs_le.2 ⟨by linarith, by linarith⟩
  --> k : ℕ;  hk : k < q
  --> ⊢ (fun k => ∑ i ∈ range k, (g i + A i - A (nxt i) - e)) (nxt k) = (fun k => ∑ i ∈ range k, (g i + A i - A (nxt i) - e)) k + (g k + A k - A (nxt k) - e)
  · beta_reduce
    --> ⊢ ∑ i ∈ range (nxt k), (g i + A i - A (nxt i) - e) = … + (g k + A k - A (nxt k) - e)
    rw [← sum_range_succ (fun i => g i + A i - A (nxt i) - e)]
    --> ⊢ ∑ i ∈ range (nxt k), (g i + A i - A (nxt i) - e) = ∑ x ∈ range (k + 1), (g x + A x - A (nxt x) - e)
    rcases (show k + 1 < q ∨ k + 1 = q by omega) with h | h
    --> h : k + 1 < q
    · rw [show nxt k = k + 1 from Nat.mod_eq_of_lt h]
    --> h : k + 1 = q
    · rw [show nxt k = 0 by simp [nxt, h], h, hS]; /-> ⊢ ∑ i ∈ range 0, (g i + A i - A (nxt i) - e) = ↑q * (e - e) -/ simp

lemma quad_ge {p c r ρ : ℝ} (s t : ℝ) (hp : 0 < p) (h : 1 ≤ p * (c - 1 / 10 ^ 15)) (hr : |r| ≤ ρ) :
    -(10 ^ 15 * ρ ^ 2) ≤ r * t + (p * s ^ 2 - 2 * s * t + c * t ^ 2) / 2 := by
  have h1 : 0 ≤ p * s ^ 2 - 2 * s * t + (c - 1 / 10 ^ 15) * t ^ 2 := by
    refine nonneg_of_mul_nonneg_right ?_ hp
    --> ⊢ 0 ≤ p * (p * s ^ 2 - 2 * s * t + (c - 1 / 10 ^ 15) * t ^ 2)
    nlinarith [sq_nonneg (p * s - t), mul_le_mul_of_nonneg_right h (sq_nonneg t)]
  have h2 : r ^ 2 ≤ ρ ^ 2 := sq_le_sq' (abs_le.1 hr).1 (abs_le.1 hr).2
  nlinarith [sq_nonneg (t + 10 ^ 15 * r), sq_nonneg ρ]

/-- `y` is close to the listed state, has energy `e` per atom, and has forces at most `ρ`. -/
def Refined (y : ℕ → ℝ) (e ρ : ℝ) : Prop :=
  ∑ i ∈ range q, (stretch y i ^ 2 / 2 + V (y i)) = q * e ∧ (∀ i < q, |y i - z i| ≤ tau) ∧
    ∀ i < q, |stretch y i - stretch y (nxt i) + V1 (y (nxt i))| ≤ ρ

/-- A tiny affine change of `u` near each atom calibrates it on `y`. -/
lemma recalibrate (A B : ℕ → ℝ) {y : ℕ → ℝ} {e ρ : ℝ} (R : Refined y e ρ)
    (F : ∀ i < q, |bond i| ≤ 2 ∧ |curv i| ≤ 20 ∧ |bond i ^ 2 / 2 + V (z i) + A i - A (nxt i) - mean| ≤ tau ∧
      |B i - (bond i - V1 (z i))| ≤ tau ∧ 0 < stiff i ∧ 1 ≤ stiff i * (1 - curv (nxt i) - 1 / 10 ^ 15)) :
    e ≤ mean + eta ∧ ∃ δ : ℕ → ℝ → ℝ, ∀ i < q, (∀ s, |s| ≤ 1 → |δ i s| ≤ eta) ∧ ∀ s t, |s| ≤ radius i →
      e - 10 ^ 15 * ρ ^ 2 ≤ (bond i + t - s) ^ 2 / 2 + V (z i + s) + (A i + B i * s + curv i * s ^ 2 / 2 + δ i s)
        - (A (nxt i) + B (nxt i) * t + curv (nxt i) * t ^ 2 / 2 + δ (nxt i) t) := by
  obtain ⟨he, hy, hρ⟩ := R
  --> he : ∑ i ∈ range q, (stretch y i ^ 2 / 2 + V (y i)) = ↑q * e;  hy : ∀ i < q, |y i - z i| ≤ tau
  --> hρ : ∀ i < q, |stretch y i - stretch y (nxt i) + V1 (y (nxt i))| ≤ ρ
  have t0 := tau_pos; have t1 := tau_le
  --> t0 : 0 < tau;  t1 : tau ≤ 1 / 100
  have hq : 0 ≤ (q : ℝ) * tau := by positivity
  have hD : ∀ i < q, |stretch y i - bond i| ≤ 2 * tau := fun i hi => by
    --> i : ℕ;  hi : i < q  ⊢ |stretch y i - bond i| ≤ 2 * tau
    have a1 := abs_le.1 (hy i hi); have a2 := abs_le.1 (hy _ (nxt_lt i))
    --> a1 : -tau ≤ y i - z i ∧ y i - z i ≤ tau
    --> a2 : -tau ≤ y (nxt i) - z (nxt i) ∧ y (nxt i) - z (nxt i) ≤ tau
    unfold stretch bond; /-> ⊢ |y (nxt i) + ↑(jump i) - y i - a - (z (nxt i) + ↑(jump i) - z i - a)| ≤ 2 * tau -/ exact abs_le.2 ⟨by linarith, by linarith⟩
  obtain ⟨h1, α, hα⟩ := cyclic A _ mean e (10 * tau) he fun i hi => by
    --> i : ℕ;  hi : i < q  ⊢ |stretch y i ^ 2 / 2 + V (y i) + A i - A (nxt i) - mean| ≤ 10 * tau
    obtain ⟨f1, -, f3, -⟩ := F i hi
    --> f1 : |bond i| ≤ 2;  f3 : |bond i ^ 2 / 2 + V (z i) + A i - A (nxt i) - mean| ≤ tau
    have a1 := abs_le.1 (hD i hi); have a2 := abs_le.1 (V_lip (hy i hi)).1
    --> a1 : -(2 * tau) ≤ stretch y i - bond i ∧ stretch y i - bond i ≤ 2 * tau
    --> a2 : -tau ≤ V (y i) - V (z i) ∧ V (y i) - V (z i) ≤ tau
    rw [abs_le] at f1 f3
    --> f1 : -2 ≤ bond i ∧ bond i ≤ 2
    --> f3 : -tau ≤ … ∧ bond i ^ 2 / 2 + V (z i) + A i - A (nxt i) - mean ≤ tau
    have a3 := abs_le.1 (abs_mul_le' (hD i hi) (show |stretch y i + bond i| ≤ 5 from abs_le.2 ⟨by linarith, by linarith⟩))
    --> a3 : -(2 * tau * 5) ≤ (stretch y i - bond i) * (stretch y i + bond i) ∧ (stretch y i - bond i) * (stretch y i + bond i) ≤ 2 * tau * 5
    exact abs_le.2 ⟨by linarith, by linarith⟩
  --> h1 : e ≤ mean + 10 * tau;  α : ℕ → ℝ
  --> hα : ∀ i < q, |α i| ≤ ↑q * (2 * (10 * tau)) ∧ α (nxt i) = α i + (stretch y i ^ 2 / 2 + V (y i) + A i - A (nxt i) - e)
  refine ⟨by unfold eta; linarith, fun i s => α i + (stretch y i - V1 (y i)) * (s - (y i - z i))
    + curv i * (s - (y i - z i)) ^ 2 / 2 - B i * s - curv i * s ^ 2 / 2, fun i hi => ?_⟩
  --> i : ℕ;  hi : i < q  ⊢ (long)
  obtain ⟨f1, f2, -, f4, f5, f6⟩ := F i hi
  --> f1 : |bond i| ≤ 2;  f2 : |curv i| ≤ 20;  f4 : |B i - (bond i - V1 (z i))| ≤ tau;  f5 : 0 < stiff i
  --> f6 : 1 ≤ stiff i * (1 - curv (nxt i) - 1 / 10 ^ 15)  ⊢ (long)
  have a0 := abs_le.1 (hy i hi)
  --> a0 : -tau ≤ y i - z i ∧ y i - z i ≤ tau  ⊢ (long)
  obtain ⟨-, v1, v2⟩ := V_lip (hy i hi)
  --> v1 : |V1 (y i) - V1 (z i)| ≤ 6 * tau;  v2 : |V2 (y i) - V2 (z i)| ≤ 50 * tau  ⊢ (long)
  rw [abs_le] at f1 f4 v1 v2
  --> f1 : -2 ≤ bond i ∧ bond i ≤ 2
  --> f4 : -tau ≤ B i - (bond i - V1 (z i)) ∧ B i - (bond i - V1 (z i)) ≤ tau
  --> v1 : -(6 * tau) ≤ V1 (y i) - V1 (z i) ∧ V1 (y i) - V1 (z i) ≤ 6 * tau
  --> v2 : -(50 * tau) ≤ V2 (y i) - V2 (z i) ∧ V2 (y i) - V2 (z i) ≤ 50 * tau  ⊢ (long)
  refine ⟨fun s hs => ?_, fun s t hs => ?_⟩
  --> s : ℝ;  hs : |s| ≤ 1
  --> ⊢ |(fun i s => α i + (stretch y i - V1 (y i)) * (s - (y i - z i)) + curv i * (s - (y i - z i)) ^ 2 / 2 - B i * s - curv i * s ^ 2 / 2) i s| ≤ eta
  · have a1 := abs_le.1 (hD i hi); have a2 := abs_le.1 (V1_le (y i)); have a3 := abs_le.1 hs
    --> a1 : -(2 * tau) ≤ stretch y i - bond i ∧ stretch y i - bond i ≤ 2 * tau
    --> a2 : -1 ≤ V1 (y i) ∧ V1 (y i) ≤ 1;  a3 : -1 ≤ s ∧ s ≤ 1
    have b0 := abs_le.1 (hα i hi).1
    --> b0 : -(↑q * (2 * (10 * tau))) ≤ α i ∧ α i ≤ ↑q * (2 * (10 * tau))
    have b1 := abs_le.1 (abs_mul_le' (show |stretch y i - V1 (y i) - B i| ≤ 9 * tau from abs_le.2 ⟨by linarith, by linarith⟩) hs)
    --> b1 : -(9 * tau * 1) ≤ (stretch y i - V1 (y i) - B i) * s ∧ (stretch y i - V1 (y i) - B i) * s ≤ 9 * tau * 1
    have b2 := abs_le.1 (abs_mul_le' (show |stretch y i - V1 (y i)| ≤ 4 from abs_le.2 ⟨by linarith, by linarith⟩) (hy i hi))
    --> b2 : -(4 * tau) ≤ (stretch y i - V1 (y i)) * (y i - z i) ∧ (stretch y i - V1 (y i)) * (y i - z i) ≤ 4 * tau
    have b3 := abs_le.1 (abs_mul_le' (abs_mul_le' f2 (hy i hi)) (show |s - (y i - z i) / 2| ≤ 2 from abs_le.2 ⟨by linarith, by linarith⟩))
    --> b3 : -(20 * tau * 2) ≤ curv i * (y i - z i) * (s - (y i - z i) / 2) ∧ curv i * (y i - z i) * (s - (y i - z i) / 2) ≤ 20 * tau * 2
    unfold eta
    --> ⊢ … ≤ (40 * ↑q + 100) * tau
    exact abs_le.2 ⟨by linarith, by linarith⟩
  --> s t : ℝ;  hs : |s| ≤ radius i
  --> ⊢ e - 10 ^ 15 * ρ ^ 2 ≤ … + (A i + B i * s + curv i * s ^ 2 / 2 + (fun i s => α i + (stretch y i - V1 (y i)) * (s - (y i - z i)) + curv i * (s - (y i - z i)) ^ 2 / 2 - B i * s - curv i * s ^ 2 / 2) i s) - (… + (fun i s => α i + (stretch y i - V1 (y i)) * (s - (y i - z i)) + curv i * (s - (y i - z i)) ^ 2 / 2 - B i * s - curv i * s ^ 2 / 2) (nxt i) t)
  · rw [abs_le] at hs
    --> hs : -radius i ≤ s ∧ s ≤ radius i
    have b1 := V_taylor (y i) (s - (y i - z i)) (radius i + tau) (abs_le.2 ⟨by linarith, by linarith⟩)
    --> b1 : V (y i) + V1 (y i) * (s - (y i - z i)) + (V2 (y i) - 2.1 * K * (radius i + tau)) * (s - (y i - z i)) ^ 2 / 2 ≤ V (y i + (s - (y i - z i)))
    rw [show y i + (s - (y i - z i)) = z i + s by ring] at b1
    --> b1 : … ≤ V (z i + s)
    have b2 := quad_ge (s - (y i - z i)) (t - (y (nxt i) - z (nxt i))) f5 f6 (hρ i hi)
    --> b2 : -(10 ^ 15 * ρ ^ 2) ≤ (stretch y i - stretch y (nxt i) + V1 (y (nxt i))) * (t - (y (nxt i) - z (nxt i))) + (stiff i * (s - (y i - z i)) ^ 2 - 2 * (s - (y i - z i)) * (t - (y (nxt i) - z (nxt i))) + (1 - curv (nxt i)) * (t - (y (nxt i) - z (nxt i))) ^ 2) / 2
    have b3 := mul_le_mul_of_nonneg_right v2.1 (sq_nonneg (s - (y i - z i)))
    --> b3 : -(50 * tau) * (s - (y i - z i)) ^ 2 ≤ (V2 (y i) - V2 (z i)) * (s - (y i - z i)) ^ 2
    have b4 : bond i + t - s = stretch y i + (t - (y (nxt i) - z (nxt i))) - (s - (y i - z i)) := by
      unfold bond stretch; /-> ⊢ z (nxt i) + ↑(jump i) - z i - a + t - s = y (nxt i) + ↑(jump i) - y i - a + (t - (y (nxt i) - z (nxt i))) - (s - (y i - z i)) -/ ring
    beta_reduce
    --> ⊢ e - 10 ^ 15 * ρ ^ 2 ≤ … + (A i + B i * s + curv i * s ^ 2 / 2 + (… - curv i * s ^ 2 / 2)) - (… + (α (nxt i) + (stretch y (nxt i) - V1 (y (nxt i))) * (t - (y (nxt i) - z (nxt i))) + curv (nxt i) * (t - (y (nxt i) - z (nxt i))) ^ 2 / 2 - B (nxt i) * t - curv (nxt i) * t ^ 2 / 2))
    rw [(hα i hi).2, b4]
    --> ⊢ e - 10 ^ 15 * ρ ^ 2 ≤ (stretch y i + (t - (y (nxt i) - z (nxt i))) - (s - (y i - z i))) ^ 2 / 2 + V (z i + s) + … - (… + (α i + (stretch y i ^ 2 / 2 + V (y i) + A i - A (nxt i) - e) + … + … - B (nxt i) * t - curv (nxt i) * t ^ 2 / 2))
    unfold stiff at b2
    --> b2 : -(10 ^ 15 * ρ ^ 2) ≤ … + ((1 + V2 (z i) - 50 * tau - 2.1 * K * (radius i + tau) + curv i) * (s - (y i - z i)) ^ 2 - … + …) / 2
    generalize s - (y i - z i) = s' at *
    --> s' : ℝ
    --> b1 : V (y i) + V1 (y i) * s' + (V2 (y i) - 2.1 * K * (radius i + tau)) * s' ^ 2 / 2 ≤ V (z i + s)
    --> b2 : -(10 ^ 15 * ρ ^ 2) ≤ … + (… * s' ^ 2 - 2 * s' * (t - (y (nxt i) - z (nxt i))) + …) / 2
    --> b3 : -(50 * tau) * s' ^ 2 ≤ (V2 (y i) - V2 (z i)) * s' ^ 2
    --> b4 : bond i + t - s = stretch y i + (t - (y (nxt i) - z (nxt i))) - s'
    --> ⊢ e - 10 ^ 15 * ρ ^ 2 ≤ (… - s') ^ 2 / 2 + V (z i + s) + (A i + B i * s + curv i * s ^ 2 / 2 + (α i + (stretch y i - V1 (y i)) * s' + curv i * s' ^ 2 / 2 - B i * s - curv i * s ^ 2 / 2)) - …
    generalize t - (y (nxt i) - z (nxt i)) = t' at *
    --> t' : ℝ;  b2 : -(10 ^ 15 * ρ ^ 2) ≤ … * t' + (… - 2 * s' * t' + (1 - curv (nxt i)) * t' ^ 2) / 2
    --> b4 : bond i + t - s = stretch y i + t' - s'
    --> ⊢ e - 10 ^ 15 * ρ ^ 2 ≤ (stretch y i + t' - s') ^ 2 / 2 + V (z i + s) + … - (… + (… + … * t' + curv (nxt i) * t' ^ 2 / 2 - B (nxt i) * t - curv (nxt i) * t ^ 2 / 2))
    linarith

theorem claim_of_refined (F : Facts) {y : ℕ → ℝ} {e ρ L : ℝ} (R : Refined y e ρ)
    (hL : L < e - 10 ^ 15 * ρ ^ 2) : Claim L := by
  obtain ⟨S, F1, F2, F3, -⟩ := F
  --> S : 0 < n ∧ ∀ j < n, 0 < dX j ∧ 0 < dY j ∧ dY j ≤ 1 ∧ Y (first j) ≤ X j + 3 ∧ X (j + 1) + 3 < Y (first j + count j)
  --> F1 : ∀ j < n, ∀ d < count j, mean + 3 * eta ≤ away j (first j + d)
  --> F2 : ∀ i < q, |bond i| ≤ 2 ∧ |curv i| ≤ 20 ∧ |bond i ^ 2 / 2 + V (z i) + uf (ycell i % n) (ty i) - uf (ycell (nxt i) % n) (ty (nxt i)) - mean| ≤ tau ∧ |P (ycell i % n) + curv i * ty i - (bond i - V1 (z i))| ≤ tau ∧ 0 < stiff i ∧ 1 ≤ stiff i * (1 - curv (nxt i) - 1 / 10 ^ 15)
  --> F3 : ∀ i < q, (owner (ycell i % n) = i ∧ jump i + ycell (nxt i) / n = 3) ∧ 0 ≤ ty i ∧ ty i ≤ 1 ∧ dX (xcell i) / 5 ≤ sx i - radius i ∧ sx i + radius i ≤ 4 * dX (xcell i) / 5 ∧ mean + 3 * eta ≤ low (xcell i) (ycell i) (sx i - radius i) (sx i + radius i) + dX (xcell i) * dY (xcell i) / 50
  change Shape at S
  obtain ⟨he, δ, hδ⟩ := recalibrate (fun i => uf (ycell i % n) (ty i)) (fun i => P (ycell i % n) + curv i * ty i) R F2
  --> he : e ≤ mean + eta;  δ : ℕ → ℝ → ℝ
  --> hδ : ∀ i < q, (∀ (s : ℝ), |s| ≤ 1 → |δ i s| ≤ eta) ∧ ∀ (s t : ℝ), |s| ≤ radius i → e - 10 ^ 15 * ρ ^ 2 ≤ (bond i + t - s) ^ 2 / 2 + V (z i + s) + (uf (ycell i % n) (ty i) + (P (ycell i % n) + curv i * ty i) * s + curv i * s ^ 2 / 2 + δ i s) - (uf (ycell (nxt i) % n) (ty (nxt i)) + (P (ycell (nxt i) % n) + curv (nxt i) * ty (nxt i)) * t + curv (nxt i) * t ^ 2 / 2 + δ (nxt i) t)
  obtain ⟨B, hB⟩ := uf_bounded S
  --> B : ℝ;  hB : ∀ (l : ℕ) (t : ℝ), 0 ≤ t ∧ t ≤ dY (l % n) → |uf (l % n) t| ≤ B
  choose j l s m m' hj hd hX hY hI hs ht using cover S
  --> j l : ℝ → ℕ;  s : ℝ → ℝ;  m m' : ℝ → ℤ;  hj : ∀ (x : ℝ), j x < n
  --> hd : ∀ (x : ℝ), ∃ d < count (j x), l x = first (j x) + d;  hX : ∀ (x : ℝ), x = X (j x) + s x + ↑(m x)
  --> hY : ∀ (x : ℝ), x = Y (l x % n) + (s x + off (j x) (l x)) + ↑(m' x)
  --> hI : ∀ (x : ℝ), start (j x) (l x) ≤ s x ∧ s x ≤ finish (j x) (l x)
  --> hs : ∀ (x : ℝ), 0 ≤ s x ∧ s x ≤ dX (j x)
  --> ht : ∀ (x : ℝ), 0 ≤ s x + off (j x) (l x) ∧ s x + off (j x) (l x) ≤ dY (l x % n)
  have hn : ∀ l, l % n < n := fun l => Nat.mod_lt _ S.1
  have ho : ∀ l, owner l % q < q := fun l => Nat.mod_lt _ q_pos
  have small : ∀ x, |δ (owner (l x % n) % q) (s x + off (j x) (l x) - ty (owner (l x % n) % q))| ≤ eta := by
    intro x
    --> x : ℝ
    obtain ⟨-, a1, a2, -⟩ := F3 _ (ho (l x % n))
    --> a1 : 0 ≤ ty (owner (l x % n) % q);  a2 : ty (owner (l x % n) % q) ≤ 1
    have := (S.2 _ (hn (l x))).2.2.1
    --> this : dY (l x % n) ≤ 1
    exact (hδ _ (ho _)).1 _ (abs_le.2 ⟨by linarith [(ht x).1], by linarith [(ht x).2]⟩)
  refine claim_of_sub (fun x => uf (l x % n) (s x + off (j x) (l x)) +
    δ (owner (l x % n) % q) (s x + off (j x) (l x) - ty (owner (l x % n) % q))) (B + eta) _ L
    (fun x => (abs_add_le _ _).trans (add_le_add (hB _ _ (ht x)) (small x))) (fun x v => ?_) hL
  --> x v : ℝ
  --> ⊢ e - 10 ^ 15 * ρ ^ 2 ≤ energy x v + (uf (l x % n) (s x + off (j x) (l x)) + δ (owner (l x % n) % q) (s x + off (j x) (l x) - ty (owner (l x % n) % q))) - (uf (l v % n) (s v + off (j v) (l v)) + δ (owner (l v % n) % q) (s v + off (j v) (l v) - ty (owner (l v % n) % q)))
  have hρ : 0 ≤ 10 ^ 15 * ρ ^ 2 := by positivity
  have sx1 := (abs_le.1 (small x)).1
  --> sx1 : -eta ≤ δ (owner (l x % n) % q) (s x + off (j x) (l x) - ty (owner (l x % n) % q))
  have sv1 := (abs_le.1 (small v)).2
  --> sv1 : δ (owner (l v % n) % q) (s v + off (j v) (l v) - ty (owner (l v % n) % q)) ≤ eta
  have hV : V x = V (X (j x) + s x) := by rw [← V_add_int (X (j x) + s x) (m x), ← hX x]
  have hv : v - x - a = Y (l v % n) + (m' v - m x : ℤ) + (s v + off (j v) (l v)) - (X (j x) + s x) - a := by
    push_cast; /-> ⊢ v - x - a = Y (l v % n) + (↑(m' v) - ↑(m x)) + (s v + off (j v) (l v)) - (X (j x) + s x) - a -/ linarith [hX x, hY v]
  obtain ⟨y1, y2⟩ := young S (hj x) (hn (l v)) (m' v - m x) (hs x) (ht v) rfl
  --> y1 : 0 ≤ wf (j x) (s x) + (Y (l v % n) + ↑(m' v - m x) + (s v + off (j v) (l v)) - (X (j x) + s x) - a) ^ 2 / 2 - uf (l v % n) (s v + off (j v) (l v))
  --> y2 : dX (j x) / 5 ≤ s x → s x ≤ 4 * dX (j x) / 5 → l v % n = j x ∧ m' v - m x = 0 ∨ dX (j x) * dY (j x) / 50 ≤ wf (j x) (s x) + (Y (l v % n) + ↑(m' v - m x) + (s v + off (j v) (l v)) - (X (j x) + s x) - Numerics.a) ^ 2 / 2 - uf (l v % n) (s v + off (j v) (l v))
  have haway : mean + 3 * eta ≤ away (j x) (l x) := by
    obtain ⟨d, h1, h2⟩ := hd x
    --> d : ℕ;  h1 : d < count (j x);  h2 : l x = first (j x) + d
    rw [h2]; /-> ⊢ mean + 3 * eta ≤ away (j x) (first (j x) + d) -/ exact F1 _ (hj x) d h1
  rw [energy_eq, hV, hv]
  --> ⊢ e - 10 ^ 15 * ρ ^ 2 ≤ (Y (l v % n) + ↑(m' v - m x) + (s v + off (j v) (l v)) - (X (j x) + s x) - a) ^ 2 / 2 + V (X (j x) + s x) + … - …
  simp only [away] at haway
  --> haway : mean + 3 * eta ≤ if l x = ycell (owner (l x % n) % q) ∧ j x = xcell (owner (l x % n) % q) then min (low (j x) (l x) (start (j x) (l x)) (sx (owner (l x % n) % q) - radius (owner (l x % n) % q))) (low (j x) (l x) (sx (owner (l x % n) % q) + radius (owner (l x % n) % q)) (finish (j x) (l x))) else low (j x) (l x) (start (j x) (l x)) (finish (j x) (l x))
  generalize s v + off (j v) (l v) = t at *
  --> t : ℝ;  sv1 : δ (owner (l v % n) % q) (t - ty (owner (l v % n) % q)) ≤ eta
  --> hv : v - x - a = Y (l v % n) + ↑(m' v - m x) + t - (X (j x) + s x) - a
  --> y1 : 0 ≤ wf (j x) (s x) + (Y (l v % n) + ↑(m' v - m x) + t - (X (j x) + s x) - a) ^ 2 / 2 - uf (l v % n) t
  --> y2 : dX (j x) / 5 ≤ s x → s x ≤ 4 * dX (j x) / 5 → l v % n = j x ∧ m' v - m x = 0 ∨ dX (j x) * dY (j x) / 50 ≤ wf (j x) (s x) + (Y (l v % n) + ↑(m' v - m x) + t - (X (j x) + s x) - Numerics.a) ^ 2 / 2 - uf (l v % n) t
  --> ⊢ e - 10 ^ 15 * ρ ^ 2 ≤ (Y (l v % n) + ↑(m' v - m x) + t - (X (j x) + s x) - a) ^ 2 / 2 + V (X (j x) + s x) + … - (uf (l v % n) t + δ (owner (l v % n) % q) (t - ty (owner (l v % n) % q)))
  have hi := ho (l x % n)
  --> hi : owner (l x % n) % q < q
  generalize owner (l x % n) % q = i at *
  --> i : ℕ;  sx1 : -eta ≤ δ i (s x + off (j x) (l x) - ty i)
  --> haway : mean + 3 * eta ≤ if l x = ycell i ∧ j x = xcell i then min (low (j x) (l x) (start (j x) (l x)) (sx i - radius i)) (low (j x) (l x) (sx i + radius i) (finish (j x) (l x))) else …
  --> hi : i < q  ⊢ e - 10 ^ 15 * ρ ^ 2 ≤ … + (… + δ i (s x + off (j x) (l x) - ty i)) - …
  split_ifs at haway with hsp
  swap
  --> hsp : ¬(l x = ycell i ∧ j x = xcell i)
  --> haway : mean + 3 * eta ≤ low (j x) (l x) (start (j x) (l x)) (finish (j x) (l x))
  · linarith [low_le (j x) (l x) (hI x).1 (hI x).2]
  --> hsp : l x = ycell i ∧ j x = xcell i;  haway : mean + 3 * eta ≤ …
  rw [le_min_iff] at haway
  --> haway : mean + 3 * eta ≤ low (j x) (l x) (start (j x) (l x)) (sx i - radius i) ∧ mean + 3 * eta ≤ low (j x) (l x) (sx i + radius i) (finish (j x) (l x))
  rcases le_total (s x) (sx i - radius i) with c1 | c1
  --> c1 : s x ≤ sx i - radius i
  · linarith [low_le (j x) (l x) (hI x).1 c1, haway.1]
  --> c1 : sx i - radius i ≤ s x
  rcases le_total (sx i + radius i) (s x) with c2 | c2
  --> c2 : sx i + radius i ≤ s x
  · linarith [low_le (j x) (l x) c2 (hI x).2, haway.2]
  --> c2 : s x ≤ sx i + radius i
  obtain ⟨-, -, -, g1, g2, g3⟩ := F3 i hi
  --> g1 : dX (xcell i) / 5 ≤ sx i - radius i;  g2 : sx i + radius i ≤ 4 * dX (xcell i) / 5
  --> g3 : mean + 3 * eta ≤ low (xcell i) (ycell i) (sx i - radius i) (sx i + radius i) + dX (xcell i) * dY (xcell i) / 50
  rw [← hsp.2] at g1 g2 g3
  --> g1 : dX (j x) / 5 ≤ sx i - radius i;  g2 : sx i + radius i ≤ 4 * dX (j x) / 5
  --> g3 : mean + 3 * eta ≤ low (j x) (ycell i) (sx i - radius i) (sx i + radius i) + dX (j x) * dY (j x) / 50
  rw [← hsp.1] at g3
  --> g3 : mean + 3 * eta ≤ low (j x) (l x) (sx i - radius i) (sx i + radius i) + dX (j x) * dY (j x) / 50
  rcases y2 (by linarith) (by linarith) with ⟨e1, e2⟩ | h
  swap
  --> h : dX (j x) * dY (j x) / 50 ≤ wf (j x) (s x) + (Y (l v % n) + ↑(m' v - m x) + t - (X (j x) + s x) - a) ^ 2 / 2 - uf (l v % n) t
  · linarith [low_le (j x) (l x) c1 c2]
  --> e1 : l v % n = j x;  e2 : m' v - m x = 0
  have key := (hδ i hi).2 (s x - sx i) (t - ty (nxt i)) (abs_le.2 ⟨by linarith, by linarith⟩)
  --> key : e - 10 ^ 15 * ρ ^ 2 ≤ (bond i + (t - ty (nxt i)) - (s x - sx i)) ^ 2 / 2 + V (z i + (s x - sx i)) + (uf (ycell i % n) (ty i) + (P (ycell i % n) + curv i * ty i) * (s x - sx i) + curv i * (s x - sx i) ^ 2 / 2 + δ i (s x - sx i)) - (uf (ycell (nxt i) % n) (ty (nxt i)) + (P (ycell (nxt i) % n) + curv (nxt i) * ty (nxt i)) * (t - ty (nxt i)) + curv (nxt i) * (t - ty (nxt i)) ^ 2 / 2 + δ (nxt i) (t - ty (nxt i)))
  obtain ⟨k1, -⟩ := F3 _ (nxt_lt i)
  --> k1 : owner (ycell (nxt i) % n) = nxt i ∧ jump (nxt i) + ycell (nxt (nxt i)) / n = 3
  have k2 : s x + off (xcell i) (ycell i) = s x - sx i + ty i := by unfold off sx ty; /-> ⊢ s x + (X (xcell i) + 3 - Y (ycell i)) = s x - (z i - X (xcell i)) + (z i + 3 - Y (ycell i)) -/ ring
  have k3 : Y (xcell i) + (0 : ℤ) + t - (X (xcell i) + s x) - a = bond i + (t - ty (nxt i)) - (s x - sx i) := by
    have : (jump i : ℝ) + (ycell (nxt i) / n : ℕ) = 3 := by exact_mod_cast (F3 i hi).1.2
    rw [bond, ty, sx, Y_mod S (ycell (nxt i)), xcell, Int.cast_zero]; /-> ⊢ Y (ycell (nxt i) % n) + 0 + t - (X (ycell (nxt i) % n) + s x) - a = z (nxt i) + ↑(jump i) - z i - a + (t - (z (nxt i) + 3 - (Y (ycell (nxt i) % n) + ↑(ycell (nxt i) / n)))) - (s x - (z i - X (ycell (nxt i) % n))) -/ linarith
  have k4 : X (xcell i) + s x = z i + (s x - sx i) := by unfold sx; /-> ⊢ X (xcell i) + s x = z i + (s x - (z i - X (xcell i))) -/ ring
  rw [e1, e2, hsp.1, hsp.2, k2, k3, k4, xcell, k1.1, Nat.mod_eq_of_lt (nxt_lt i), add_sub_cancel_right]
  --> ⊢ e - 10 ^ 15 * ρ ^ 2 ≤ (bond i + (t - ty (nxt i)) - (s x - sx i)) ^ 2 / 2 + V (z i + (s x - sx i)) + (uf (ycell i % n) (s x - sx i + ty i) + δ i (s x - sx i)) - (uf (ycell (nxt i) % n) t + δ (nxt i) (t - ty (nxt i)))
  simp only [uf, curv] at key ⊢
  --> ⊢ e - 10 ^ 15 * ρ ^ 2 ≤ … + (W (ycell i % n) + P (ycell i % n) ^ 2 / 2 + P (ycell i % n) * (s x - sx i + ty i) + u2 (ycell i % n) * (s x - sx i + ty i) ^ 2 / 2 + δ i (s x - sx i)) - (W (ycell (nxt i) % n) + P (ycell (nxt i) % n) ^ 2 / 2 + P (ycell (nxt i) % n) * t + u2 (ycell (nxt i) % n) * t ^ 2 / 2 + δ (nxt i) (t - ty (nxt i)))
  linarith

theorem not_claim_of_refined {y : ℕ → ℝ} {e ρ U : ℝ} (R : Refined y e ρ) (hU : e < U) : ¬Claim U :=
  not_claim_of_periodic q q_pos y jump U (R.1.trans_lt (mul_lt_mul_of_pos_left hU (by exact_mod_cast q_pos)))

end FK

/-! # Sines and cosines to very many digits, in exact integer arithmetic

An angle is a sum of terms `arctan (p / 2^r)`, so it is the argument of a Gaussian integer, which gives its sine and cosine.
Each arctangent series is summed by binary splitting. -/

namespace FK
open Finset

noncomputable def series (y : ℝ) (c n : ℕ) : ℝ := ∑ k ∈ range n, (-y) ^ k / (c + 2 * k)

lemma arctan_series {x : ℝ} (h0 : 0 ≤ x) (h1 : x ≤ 1) (n : ℕ) :
    |Real.arctan x - x * series (x ^ 2) 1 n| ≤ x ^ (2 * n) := by
  have d : ∀ t : ℝ, HasDerivAt (fun x => Real.arctan x - x * series (x ^ 2) 1 n) ((-t ^ 2) ^ n / (1 + t ^ 2)) t := by
    intro t
    --> t : ℝ
    induction n with
    --> ⊢ HasDerivAt (fun x => Real.arctan x - x * series (x ^ 2) 1 0) ((-t ^ 2) ^ 0 / (1 + t ^ 2)) t
    | zero => simpa [series] using Real.hasDerivAt_arctan t
    | succ n ih =>
      --> ih : HasDerivAt (fun x => Real.arctan x - x * series (x ^ 2) 1 n) ((-t ^ 2) ^ n / (1 + t ^ 2)) t
      --> ⊢ HasDerivAt (fun x => Real.arctan x - x * series (x ^ 2) 1 (n + 1)) ((-t ^ 2) ^ (n + 1) / (1 + t ^ 2)) t
      have e : (fun x => Real.arctan x - x * series (x ^ 2) 1 (n + 1)) =
          fun x => Real.arctan x - x * series (x ^ 2) 1 n - (-1) ^ n / (1 + 2 * n) * x ^ (2 * n + 1) := by
        ext x; simp only [series, sum_range_succ]; rw [neg_pow (x ^ 2)]; push_cast; /-> h0 : 0 ≤ x✝;  h1 : x✝ ≤ 1  ⊢ Real.arctan x - x * (∑ x_1 ∈ range n, (-x ^ 2) ^ x_1 / (1 + 2 * ↑x_1) + (-1) ^ n * (x ^ 2) ^ n / (1 + 2 * ↑n)) = Real.arctan x - x * ∑ x_1 ∈ range n, (-x ^ 2) ^ x_1 / (1 + 2 * ↑x_1) - … -/ ring
      rw [e]
      --> ⊢ HasDerivAt (fun x => Real.arctan x - x * series (x ^ 2) 1 n - (-1) ^ n / (1 + 2 * ↑n) * x ^ (2 * n + 1)) ((-t ^ 2) ^ (n + 1) / (1 + t ^ 2)) t
      refine (ih.fun_sub ((hasDerivAt_pow _ t).const_mul _)).congr_deriv ?_
      --> ⊢ (-t ^ 2) ^ n / (1 + t ^ 2) - (-1) ^ n / (1 + 2 * ↑n) * (↑(2 * n + 1) * t ^ (2 * n + 1 - 1)) = (-t ^ 2) ^ (n + 1) / (1 + t ^ 2)
      rw [Nat.add_sub_cancel, neg_pow (t ^ 2), neg_pow (t ^ 2)]; push_cast; field_simp; /-> ⊢ (-1) ^ n * ((t ^ 2) ^ n * (1 + 2 * ↑n) - (1 + t ^ 2) * (2 * ↑n + 1) * t ^ (2 * n)) = (1 + 2 * ↑n) * (-1) ^ (n + 1) * (t ^ 2) ^ (n + 1) -/ ring
  have := norm_image_sub_le_of_norm_deriv_le_segment' (a := 0) (b := x) (C := x ^ (2 * n))
    (fun t _ => (d t).hasDerivWithinAt) (fun t ht => by
      --> t : ℝ;  ht : t ∈ Set.Ico 0 x  ⊢ ‖(-t ^ 2) ^ n / (1 + t ^ 2)‖ ≤ x ^ (2 * n)
      rw [Real.norm_eq_abs, abs_div, abs_pow, abs_neg, abs_of_nonneg (sq_nonneg t), abs_of_pos (by positivity), ← pow_mul]
      --> ⊢ t ^ (2 * n) / (1 + t ^ 2) ≤ x ^ (2 * n)
      exact (div_le_self (pow_nonneg ht.1 _) (by nlinarith)).trans (pow_le_pow_left₀ ht.1 ht.2.le _)) x ⟨h0, le_rfl⟩
  --> this : ‖Real.arctan x - x * series (x ^ 2) 1 n - (Real.arctan 0 - 0 * series (0 ^ 2) 1 n)‖ ≤ x ^ (2 * n) * (x - 0)
  simp only [Real.arctan_zero, zero_mul, sub_zero, Real.norm_eq_abs] at this
  --> this : |Real.arctan x - x * series (x ^ 2) 1 n| ≤ x ^ (2 * n) * x
  exact this.trans (mul_le_of_le_one_right (by positivity) h1)

/-- The denominator and scaled numerator of `series (P / 2^R) c (2^(d+1))`. -/
noncomputable def split (P R d : ℕ) : ℕ → ℕ × ℕ :=
  Nat.rec (motive := fun _ => ℕ → ℕ × ℕ)
    (fun c => (Nat.mul c (Nat.add c 2), Nat.sub (Nat.shiftLeft (Nat.add c 2) R) (Nat.mul c P)))
    (fun d ih c => Prod.rec (motive := fun _ => ℕ × ℕ) (fun Q1 T1 => Prod.rec (motive := fun _ => ℕ × ℕ) (fun Q2 T2 =>
      (Nat.mul Q1 Q2, Nat.add (Nat.shiftLeft (Nat.mul T1 Q2) (Nat.mul R (Nat.pow 2 (Nat.add d 1))))
        (Nat.mul (Nat.mul (Nat.pow P (Nat.pow 2 (Nat.add d 1))) Q1) T2)))
      (ih (Nat.add c (Nat.pow 2 (Nat.add d 2))))) (ih c)) d

lemma split_spec {P R : ℕ} {y : ℝ} (h : P ≤ 2 ^ R) (hy : (P : ℝ) = y * 2 ^ R) (d : ℕ) : ∀ c, 0 < c →
    0 < (split P R d c).1 ∧
    ((split P R d c).2 : ℝ) = (split P R d c).1 * (2 ^ R) ^ 2 ^ (d + 1) * series y c (2 ^ (d + 1)) / 2 ^ R := by
  induction d with
  | zero =>
    --> ⊢ ∀ (c : ℕ), 0 < c → 0 < (split P R 0 c).1 ∧ ↑(split P R 0 c).2 = ↑(split P R 0 c).1 * (2 ^ R) ^ 2 ^ (0 + 1) * series y c (2 ^ (0 + 1)) / 2 ^ R
    intro c hc
    --> c : ℕ;  hc : 0 < c
    rw [show split P R 0 c = (c * (c + 2), (c + 2) <<< R - c * P) from rfl]
    --> ⊢ 0 < (c * (c + 2), (c + 2) <<< R - c * P).1 ∧ ↑(c * (c + 2), (c + 2) <<< R - c * P).2 = ↑(c * (c + 2), (c + 2) <<< R - c * P).1 * (2 ^ R) ^ 2 ^ (0 + 1) * series y c (2 ^ (0 + 1)) / 2 ^ R
    refine ⟨by positivity, ?_⟩
    --> ⊢ ↑(c * (c + 2), (c + 2) <<< R - c * P).2 = ↑(c * (c + 2), (c + 2) <<< R - c * P).1 * (2 ^ R) ^ 2 ^ (0 + 1) * series y c (2 ^ (0 + 1)) / 2 ^ R
    dsimp only
    --> ⊢ ↑((c + 2) <<< R - c * P) = ↑(c * (c + 2)) * (2 ^ R) ^ 2 ^ (0 + 1) * series y c (2 ^ (0 + 1)) / 2 ^ R
    rw [Nat.shiftLeft_eq, Nat.cast_sub (Nat.mul_le_mul (by omega) h)]
    --> ⊢ ↑((c + 2) * 2 ^ R) - ↑(c * P) = ↑(c * (c + 2)) * (2 ^ R) ^ 2 ^ (0 + 1) * series y c (2 ^ (0 + 1)) / 2 ^ R
    have : (0 : ℝ) < c := by exact_mod_cast hc
    simp [series, sum_range_succ, hy]; field_simp; /-> ⊢ ↑c + 2 - ↑c * y = ↑c + 2 + -(↑c * y) -/ ring
  | succ d ih =>
    --> ih : ∀ (c : ℕ), 0 < c → 0 < (split P R d c).1 ∧ ↑(split P R d c).2 = ↑(split P R d c).1 * (2 ^ R) ^ 2 ^ (d + 1) * series y c (2 ^ (d + 1)) / 2 ^ R
    --> ⊢ ∀ (c : ℕ), 0 < c → 0 < (split P R (d + 1) c).1 ∧ ↑(split P R (d + 1) c).2 = ↑(split P R (d + 1) c).1 * (2 ^ R) ^ 2 ^ (d + 1 + 1) * series y c (2 ^ (d + 1 + 1)) / 2 ^ R
    intro c hc
    --> c : ℕ;  hc : 0 < c
    obtain ⟨a1, a2⟩ := ih c hc
    --> a1 : 0 < (split P R d c).1
    --> a2 : ↑(split P R d c).2 = ↑(split P R d c).1 * (2 ^ R) ^ 2 ^ (d + 1) * series y c (2 ^ (d + 1)) / 2 ^ R
    obtain ⟨b1, b2⟩ := ih (c + 2 ^ (d + 2)) (by positivity)
    --> b1 : 0 < (split P R d (c + 2 ^ (d + 2))).1
    --> b2 : ↑(split P R d (c + 2 ^ (d + 2))).2 = ↑(split P R d (c + 2 ^ (d + 2))).1 * (2 ^ R) ^ 2 ^ (d + 1) * series y (c + 2 ^ (d + 2)) (2 ^ (d + 1)) / 2 ^ R
    rw [show split P R (d + 1) c = ((split P R d c).1 * (split P R d (c + 2 ^ (d + 2))).1,
      ((split P R d c).2 * (split P R d (c + 2 ^ (d + 2))).1) <<< (R * 2 ^ (d + 1)) +
      P ^ 2 ^ (d + 1) * (split P R d c).1 * (split P R d (c + 2 ^ (d + 2))).2) from rfl]
    refine ⟨Nat.mul_pos a1 b1, ?_⟩
    have e : series y c (2 ^ (d + 1) + 2 ^ (d + 1)) =
        series y c (2 ^ (d + 1)) + y ^ 2 ^ (d + 1) * series y (c + 2 ^ (d + 2)) (2 ^ (d + 1)) := by
      simp only [series, sum_range_add, mul_sum]
      --> ⊢ ∑ k ∈ range (2 ^ (d + 1)), (-y) ^ k / (↑c + 2 * ↑k) + ∑ x ∈ range (2 ^ (d + 1)), (-y) ^ (2 ^ (d + 1) + x) / (↑c + 2 * ↑(2 ^ (d + 1) + x)) = ∑ k ∈ range (2 ^ (d + 1)), (-y) ^ k / (↑c + 2 * ↑k) + ∑ i ∈ range (2 ^ (d + 1)), y ^ 2 ^ (d + 1) * ((-y) ^ i / (↑(c + 2 ^ (d + 2)) + 2 * ↑i))
      congr 1
      --> ⊢ ∑ x ∈ range (2 ^ (d + 1)), (-y) ^ (2 ^ (d + 1) + x) / (↑c + 2 * ↑(2 ^ (d + 1) + x)) = ∑ i ∈ range (2 ^ (d + 1)), y ^ 2 ^ (d + 1) * ((-y) ^ i / (↑(c + 2 ^ (d + 2)) + 2 * ↑i))
      refine sum_congr rfl fun k _ => ?_
      --> k : ℕ;  x✝ : k ∈ range (2 ^ (d + 1))
      --> ⊢ (-y) ^ (2 ^ (d + 1) + k) / (↑c + 2 * ↑(2 ^ (d + 1) + k)) = y ^ 2 ^ (d + 1) * ((-y) ^ k / (↑(c + 2 ^ (d + 2)) + 2 * ↑k))
      rw [pow_add, Even.neg_pow ⟨2 ^ d, by ring⟩]; push_cast; /-> ⊢ y ^ 2 ^ (d + 1) * (-y) ^ k / (↑c + 2 * (2 ^ (d + 1) + ↑k)) = y ^ 2 ^ (d + 1) * ((-y) ^ k / (↑c + 2 ^ (d + 2) + 2 * ↑k)) -/ ring
    dsimp only
    --> ⊢ ↑(((split P R d c).2 * (split P R d (c + 2 ^ (d + 2))).1) <<< (R * 2 ^ (d + 1)) + P ^ 2 ^ (d + 1) * (split P R d c).1 * (split P R d (c + 2 ^ (d + 2))).2) = ↑((split P R d c).1 * (split P R d (c + 2 ^ (d + 2))).1) * (2 ^ R) ^ 2 ^ (d + 1 + 1) * series y c (2 ^ (d + 1 + 1)) / 2 ^ R
    rw [Nat.shiftLeft_eq, show 2 ^ (d + 1 + 1) = 2 ^ (d + 1) + 2 ^ (d + 1) by ring, e,
      show 2 ^ (d + 1) + 2 ^ (d + 1) = 2 ^ (d + 2) by ring]
    --> ⊢ ↑((split P R d c).2 * (split P R d (c + 2 ^ (d + 2))).1 * 2 ^ (R * 2 ^ (d + 1)) + …) = … * (2 ^ R) ^ 2 ^ (d + 2) * (series y c (2 ^ (d + 1)) + y ^ 2 ^ (d + 1) * series y (c + 2 ^ (d + 2)) (2 ^ (d + 1))) / 2 ^ R
    push_cast
    --> ⊢ ↑(split P R d c).2 * ↑(split P R d (c + 2 ^ (d + 2))).1 * 2 ^ (R * 2 ^ (d + 1)) + ↑P ^ 2 ^ (d + 1) * ↑(split P R d c).1 * ↑(split P R d (c + 2 ^ (d + 2))).2 = ↑(split P R d c).1 * ↑(split P R d (c + 2 ^ (d + 2))).1 * (2 ^ R) ^ 2 ^ (d + 2) * … / 2 ^ R
    rw [a2, b2, hy, mul_pow]; ring

/-- The angle `arctan (p / 2^r)`, to be summed with `2^(d+1)` terms. -/
structure Stage where
  p : ℕ
  r : ℕ
  d : ℕ

noncomputable def Stage.angle (s : Stage) : ℝ := Real.arctan (s.p / 2 ^ s.r)
noncomputable def Stage.sum (s : Stage) : ℕ × ℕ := split (s.p * s.p) (2 * s.r) s.d 1
def Stage.valid (N S : ℕ) (s : Stage) : Bool :=
  Nat.ble (s.p * 2 ^ (N / 2 ^ (s.d + 2) + 1)) (2 ^ s.r) && Nat.ble (s.r * 2 ^ (s.d + 2)) (S + s.r)

lemma Stage.spec {N S : ℕ} (s : Stage) (h : s.valid N S = true) : 0 < s.sum.1 ∧
    |s.angle - s.p * s.sum.2 * 2 ^ (S + s.r - s.r * 2 ^ (s.d + 2)) / (s.sum.1 * 2 ^ S)| ≤ 1 / 2 ^ N := by
  obtain ⟨p, r, d⟩ := s
  --> p r d : ℕ;  h : valid N S { p := p, r := r, d := d } = true
  --> ⊢ 0 < { p := p, r := r, d := d }.sum.1 ∧ |{ p := p, r := r, d := d }.angle - ↑{ p := p, r := r, d := d }.p * ↑{ p := p, r := r, d := d }.sum.2 * 2 ^ (S + { p := p, r := r, d := d }.r - { p := p, r := r, d := d }.r * 2 ^ ({ p := p, r := r, d := d }.d + 2)) / (↑{ p := p, r := r, d := d }.sum.1 * 2 ^ S)| ≤ 1 / 2 ^ N
  simp only [Stage.valid, Bool.and_eq_true, Nat.ble_eq] at h
  --> h : p * 2 ^ (N / 2 ^ (d + 2) + 1) ≤ 2 ^ r ∧ r * 2 ^ (d + 2) ≤ S + r
  obtain ⟨h1, h2⟩ := h
  --> h1 : p * 2 ^ (N / 2 ^ (d + 2) + 1) ≤ 2 ^ r;  h2 : r * 2 ^ (d + 2) ≤ S + r
  have h3 : p ≤ 2 ^ r := (Nat.le_mul_of_pos_right _ (by positivity)).trans h1
  obtain ⟨a1, a2⟩ := split_spec (P := p * p) (R := 2 * r) (y := (p / 2 ^ r) ^ 2)
    ((Nat.mul_le_mul h3 h3).trans_eq (by ring)) (by push_cast; field_simp; ring) d 1 one_pos
  --> a1 : 0 < (split (p * p) (2 * r) d 1).1
  --> a2 : ↑(split (p * p) (2 * r) d 1).2 = ↑(split (p * p) (2 * r) d 1).1 * (2 ^ (2 * r)) ^ 2 ^ (d + 1) * series ((↑p / 2 ^ r) ^ 2) 1 (2 ^ (d + 1)) / 2 ^ (2 * r)
  refine ⟨a1, ?_⟩
  --> ⊢ |{ p := p, r := r, d := d }.angle - ↑{ p := p, r := r, d := d }.p * ↑{ p := p, r := r, d := d }.sum.2 * 2 ^ (S + { p := p, r := r, d := d }.r - { p := p, r := r, d := d }.r * 2 ^ ({ p := p, r := r, d := d }.d + 2)) / (↑{ p := p, r := r, d := d }.sum.1 * 2 ^ S)| ≤ 1 / 2 ^ N
  simp only [Stage.angle, Stage.sum]
  --> ⊢ |Real.arctan (↑p / 2 ^ r) - ↑p * ↑(split (p * p) (2 * r) d 1).2 * 2 ^ (S + r - r * 2 ^ (d + 2)) / (↑(split (p * p) (2 * r) d 1).1 * 2 ^ S)| ≤ 1 / 2 ^ N
  have hx : (p : ℝ) / 2 ^ r ≤ 1 / 2 ^ (N / 2 ^ (d + 2) + 1) := by
    rw [div_le_div_iff₀ (by positivity) (by positivity), one_mul]; /-> ⊢ ↑p * 2 ^ (N / 2 ^ (d + 2) + 1) ≤ 2 ^ r -/ exact_mod_cast h1
  have b := arctan_series (x := p / 2 ^ r) (by positivity)
    ((div_le_one (by positivity)).2 (by exact_mod_cast h3)) (2 ^ (d + 1))
  --> b : |Real.arctan (↑p / 2 ^ r) - ↑p / 2 ^ r * series ((↑p / 2 ^ r) ^ 2) 1 (2 ^ (d + 1))| ≤ (↑p / 2 ^ r) ^ (2 * 2 ^ (d + 1))
  refine le_trans (le_of_eq ?_) (b.trans ((pow_le_pow_left₀ (by positivity) hx _).trans ?_))
  --> ⊢ … = |Real.arctan (↑p / 2 ^ r) - ↑p / 2 ^ r * series ((↑p / 2 ^ r) ^ 2) 1 (2 ^ (d + 1))|
  · have : (0 : ℝ) < (split (p * p) (2 * r) d 1).1 := by exact_mod_cast a1
    rw [a2, pow_sub₀ _ two_ne_zero h2]
    --> ⊢ |Real.arctan (↑p / 2 ^ r) - ↑p * (↑(split (p * p) (2 * r) d 1).1 * (2 ^ (2 * r)) ^ 2 ^ (d + 1) * … / 2 ^ (2 * r)) * (2 ^ (S + r) * (2 ^ (r * 2 ^ (d + 2)))⁻¹) / (↑(split (p * p) (2 * r) d 1).1 * 2 ^ S)| = |Real.arctan (↑p / 2 ^ r) - ↑p / 2 ^ r * series ((↑p / 2 ^ r) ^ 2) 1 (2 ^ (d + 1))|
    congr 2
    --> ⊢ ↑p * (↑(split (p * p) (2 * r) d 1).1 * (2 ^ (2 * r)) ^ 2 ^ (d + 1) * series ((↑p / 2 ^ r) ^ 2) 1 (2 ^ (d + 1)) / 2 ^ (2 * r)) * (2 ^ (S + r) * (2 ^ (r * 2 ^ (d + 2)))⁻¹) / (↑(split (p * p) (2 * r) d 1).1 * 2 ^ S) = ↑p / 2 ^ r * series ((↑p / 2 ^ r) ^ 2) 1 (2 ^ (d + 1))
    generalize series _ _ _ = v
    --> v : ℝ  ⊢ ↑p * (… * v / 2 ^ (2 * r)) * … / … = ↑p / 2 ^ r * v
    field_simp; /-> ⊢ ↑p * (2 ^ (2 * r)) ^ 2 ^ (d + 1) * v * 2 ^ (S + r) * 2 ^ r = ↑p * 2 ^ (2 * r) * v * 2 ^ (r * 2 ^ (d + 2)) * 2 ^ S -/ ring
  --> ⊢ (1 / 2 ^ (N / 2 ^ (d + 2) + 1)) ^ (2 * 2 ^ (d + 1)) ≤ 1 / 2 ^ N
  · rw [one_div_pow, ← pow_mul, ← pow_succ', mul_comm]
    --> ⊢ 1 / 2 ^ (2 ^ (d + 1 + 1) * (N / 2 ^ (d + 2) + 1)) ≤ 1 / 2 ^ N
    exact one_div_le_one_div_of_le (by positivity)
      (pow_le_pow_right₀ one_le_two (Nat.lt_mul_div_succ N (by positivity)).le)

/-- The denominator and numerator of `2^S` times the sum of the truncated series. -/
noncomputable def total (S : ℕ) (l : List Stage) : ℕ × ℕ :=
  l.foldr (fun s f => (f.1 * s.sum.1, f.2 * s.sum.1 + (s.p * f.1 * s.sum.2) <<< (S + s.r - s.r * 2 ^ (s.d + 2)))) (1, 0)

lemma total_spec {N S : ℕ} (l : List Stage) (h : ∀ s ∈ l, s.valid N S = true) : 0 < (total S l).1 ∧
    |(l.map Stage.angle).sum - (total S l).2 / ((total S l).1 * 2 ^ S)| ≤ l.length / 2 ^ N := by
  induction l with
  --> h : ∀ s ∈ [], Stage.valid N S s = true
  --> ⊢ 0 < (total S []).1 ∧ |(List.map Stage.angle []).sum - ↑(total S []).2 / (↑(total S []).1 * 2 ^ S)| ≤ ↑[].length / 2 ^ N
  | nil => simp [total]
  | cons s l ih =>
    --> s : Stage
    --> ih : (∀ s ∈ l, Stage.valid N S s = true) → 0 < (total S l).1 ∧ |(List.map Stage.angle l).sum - ↑(total S l).2 / (↑(total S l).1 * 2 ^ S)| ≤ ↑l.length / 2 ^ N
    --> h : ∀ s_1 ∈ s :: l, Stage.valid N S s_1 = true
    --> ⊢ 0 < (total S (s :: l)).1 ∧ |(List.map Stage.angle (s :: l)).sum - ↑(total S (s :: l)).2 / (↑(total S (s :: l)).1 * 2 ^ S)| ≤ ↑(s :: l).length / 2 ^ N
    obtain ⟨a1, a2⟩ := ih fun s hs => h s (by simp [hs])
    --> a1 : 0 < (total S l).1
    --> a2 : |(List.map Stage.angle l).sum - ↑(total S l).2 / (↑(total S l).1 * 2 ^ S)| ≤ ↑l.length / 2 ^ N
    obtain ⟨b1, b2⟩ := s.spec (h s (by simp))
    --> b1 : 0 < s.sum.1
    --> b2 : |s.angle - ↑s.p * ↑s.sum.2 * 2 ^ (S + s.r - s.r * 2 ^ (s.d + 2)) / (↑s.sum.1 * 2 ^ S)| ≤ 1 / 2 ^ N
    rw [total, List.foldr_cons, ← total]
    refine ⟨Nat.mul_pos a1 b1, ?_⟩
    --> ⊢ |(List.map Stage.angle (s :: l)).sum - ↑((total S l).1 * s.sum.1, (total S l).2 * s.sum.1 + (s.p * (total S l).1 * s.sum.2) <<< (S + s.r - s.r * 2 ^ (s.d + 2))).2 / (↑((total S l).1 * s.sum.1, (total S l).2 * s.sum.1 + (s.p * (total S l).1 * s.sum.2) <<< (S + s.r - s.r * 2 ^ (s.d + 2))).1 * 2 ^ S)| ≤ ↑(s :: l).length / 2 ^ N
    have : (0 : ℝ) < (total S l).1 := by exact_mod_cast a1
    have : (0 : ℝ) < s.sum.1 := by exact_mod_cast b1
    simp only [List.map_cons, List.sum_cons, List.length_cons, Nat.shiftLeft_eq]
    --> ⊢ |s.angle + (List.map Stage.angle l).sum - ↑((total S l).2 * s.sum.1 + s.p * (total S l).1 * s.sum.2 * 2 ^ (S + s.r - s.r * 2 ^ (s.d + 2))) / (↑((total S l).1 * s.sum.1) * 2 ^ S)| ≤ ↑(l.length + 1) / 2 ^ N
    push_cast
    --> ⊢ |… - (↑(total S l).2 * ↑s.sum.1 + ↑s.p * ↑(total S l).1 * ↑s.sum.2 * 2 ^ (S + s.r - s.r * 2 ^ (s.d + 2))) / (↑(total S l).1 * ↑s.sum.1 * 2 ^ S)| ≤ (↑l.length + 1) / 2 ^ N
    refine le_trans (le_of_eq ?_) (((abs_add_le _ _).trans (add_le_add a2 b2)).trans_eq (by ring))
    --> ⊢ … = |(List.map Stage.angle l).sum - ↑(total S l).2 / (↑(total S l).1 * 2 ^ S) + (s.angle - ↑s.p * ↑s.sum.2 * 2 ^ (S + s.r - s.r * 2 ^ (s.d + 2)) / (↑s.sum.1 * 2 ^ S))|
    congr 1; field_simp; /-> ⊢ (s.angle + (List.map Stage.angle l).sum) * ↑s.sum.1 * ↑(total S l).1 * 2 ^ S - … = ↑s.sum.1 * ((List.map Stage.angle l).sum * ↑(total S l).1 * 2 ^ S - ↑(total S l).2) + ↑(total S l).1 * (s.angle * ↑s.sum.1 * 2 ^ S - …) -/ ring

def gmul (z w : ℤ × ℤ) : ℤ × ℤ := (z.1 * w.1 - z.2 * w.2, z.1 * w.2 + z.2 * w.1)

def HasArg (z : ℤ × ℤ) (φ : ℝ) : Prop := ∃ R : ℝ, 0 < R ∧ z.1 = R * Real.cos φ ∧ z.2 = R * Real.sin φ

lemma HasArg.one : HasArg (1, 0) 0 := ⟨1, by simp⟩

lemma HasArg.mul {z w φ ψ} (h : HasArg z φ) (k : HasArg w ψ) : HasArg (gmul z w) (φ + ψ) := by
  obtain ⟨R, r0, r1, r2⟩ := h
  --> R : ℝ;  r0 : 0 < R;  r1 : ↑z.1 = R * Real.cos φ;  r2 : ↑z.2 = R * Real.sin φ
  obtain ⟨T, t0, t1, t2⟩ := k
  --> T : ℝ;  t0 : 0 < T;  t1 : ↑w.1 = T * Real.cos ψ;  t2 : ↑w.2 = T * Real.sin ψ
  refine ⟨R * T, by positivity, ?_, ?_⟩ <;> simp only [gmul] <;> push_cast <;>
    simp only [r1, r2, t1, t2, Real.cos_add, Real.sin_add] <;> ring

noncomputable def gpow (z : ℤ × ℤ) (f : ℕ) : ℕ → ℤ × ℤ :=
  Nat.rec (motive := fun _ => ℕ → ℤ × ℤ) (fun _ => (1, 0))
    (fun _ ih m => gmul (gmul (ih (m / 2)) (ih (m / 2))) (if m % 2 = 0 then (1, 0) else z)) f

lemma HasArg.pow {z φ} (h : HasArg z φ) (f : ℕ) : ∀ m < 2 ^ f, HasArg (gpow z f m) ((m : ℕ) * φ) := by
  induction f with
  | zero =>
    --> ⊢ ∀ m < 2 ^ 0, HasArg (gpow z 0 m) (↑m * φ)
    intro m hm
    --> m : ℕ;  hm : m < 2 ^ 0
    obtain rfl : m = 0 := by omega
    --> ⊢ HasArg (gpow z 0 0) (↑0 * φ)
    rw [Nat.cast_zero, zero_mul]; /-> ⊢ HasArg (gpow z 0 0) 0 -/ exact HasArg.one
  | succ f ih =>
    --> ih : ∀ m < 2 ^ f, HasArg (gpow z f m) (↑m * φ)
    --> ⊢ ∀ m < 2 ^ (f + 1), HasArg (gpow z (f + 1) m) (↑m * φ)
    intro m hm
    --> m : ℕ;  hm : m < 2 ^ (f + 1)
    have h1 := ih (m / 2) (by omega)
    --> h1 : HasArg (gpow z f (m / 2)) (↑(m / 2) * φ)
    have h2 : HasArg (if m % 2 = 0 then (1, 0) else z) ((m % 2 : ℕ) * φ) := by
      rcases Nat.mod_two_eq_zero_or_one m with e | e <;> simp [e, h, HasArg.one]
    have e : (m : ℝ) = (m / 2 : ℕ) + (m / 2 : ℕ) + (m % 2 : ℕ) := by norm_cast; /-> ⊢ m = m / 2 + m / 2 + m % 2 -/ omega
    rw [e, add_mul, add_mul]
    --> ⊢ HasArg (gpow z (f + 1) m) (↑(m / 2) * φ + ↑(m / 2) * φ + ↑(m % 2) * φ)
    exact (h1.mul h1).mul h2

def gprod (l : List Stage) : ℤ × ℤ := l.foldr (fun s z => gmul ((2 ^ s.r : ℕ), s.p) z) (1, 0)

lemma gprod_spec (l : List Stage) : HasArg (gprod l) (l.map Stage.angle).sum := by
  induction l with
  --> ⊢ HasArg (gprod []) (List.map Stage.angle []).sum
  | nil => exact HasArg.one
  | cons s l ih =>
    --> s : Stage;  ih : HasArg (gprod l) (List.map Stage.angle l).sum
    --> ⊢ HasArg (gprod (s :: l)) (List.map Stage.angle (s :: l)).sum
    rw [List.map_cons, List.sum_cons, gprod, List.foldr_cons, ← gprod]
    --> ⊢ HasArg (gmul (↑(2 ^ s.r), ↑s.p) (gprod l)) (s.angle + (List.map Stage.angle l).sum)
    refine HasArg.mul ⟨2 ^ s.r * √(1 + (s.p / 2 ^ s.r) ^ 2), by positivity, ?_⟩ ih
    --> ⊢ ↑(↑(2 ^ s.r), ↑s.p).1 = 2 ^ s.r * √(1 + (↑s.p / 2 ^ s.r) ^ 2) * Real.cos s.angle ∧ ↑(↑(2 ^ s.r), ↑s.p).2 = 2 ^ s.r * √(1 + (↑s.p / 2 ^ s.r) ^ 2) * Real.sin s.angle
    have : 0 < √(1 + ((s.p : ℝ) / 2 ^ s.r) ^ 2) := by positivity
    simp only [Stage.angle, Real.cos_arctan, Real.sin_arctan]
    --> ⊢ ↑↑(2 ^ s.r) = … * (1 / √(1 + (↑s.p / 2 ^ s.r) ^ 2)) ∧ ↑↑s.p = … * (↑s.p / 2 ^ s.r / √(1 + (↑s.p / 2 ^ s.r) ^ 2))
    generalize √(1 + ((s.p : ℝ) / 2 ^ s.r) ^ 2) = v at *
    --> v : ℝ;  this : 0 < v
    --> ⊢ ↑↑(2 ^ s.r) = 2 ^ s.r * v * (1 / v) ∧ ↑↑s.p = 2 ^ s.r * v * (↑s.p / 2 ^ s.r / v)
    push_cast
    --> ⊢ 2 ^ s.r = 2 ^ s.r * v * (1 / v) ∧ ↑s.p = 2 ^ s.r * v * (↑s.p / 2 ^ s.r / v)
    constructor <;> field_simp

def near (x y : ℤ) (e : ℕ) : Bool := Nat.ble (x - y).natAbs e

lemma near_iff {x y : ℤ} {e : ℕ} : near x y e = true ↔ |(x : ℝ) - y| ≤ e := by
  rw [near, Nat.ble_eq, ← Nat.cast_le (α := ℝ), Nat.cast_natAbs]; push_cast; /-> ⊢ |↑x - ↑y| ≤ ↑e ↔ |↑x - ↑y| ≤ ↑e -/ rfl

lemma rescale {x e x' e' : ℝ} (h : |x| ≤ e) (c : ℝ) (hc : 0 < c) (h1 : x' = x / c) (h2 : e' = e / c) : |x'| ≤ e' := by
  rw [h1, h2, abs_div, abs_of_pos hc]; /-> ⊢ |x| / c ≤ e / c -/ gcongr

/-- A sum of arctangents, whose value is said to be `t / 2^N`. -/
structure Angle where
  stages : List Stage
  extra : ℕ
  t : ℤ

noncomputable def Angle.check (N : ℕ) (A : Angle) : Bool :=
  Nat.ble A.stages.length 100 && A.stages.all (Stage.valid N (N + A.extra)) &&
    near (A.t * (total (N + A.extra) A.stages).1 * (2 ^ A.extra : ℕ)) (total (N + A.extra) A.stages).2
      (100 * (total (N + A.extra) A.stages).1 * 2 ^ A.extra)

def Approx (N : ℕ) (z : ℤ × ℤ) (t : ℤ) (m : ℕ) : Prop := ∃ φ, HasArg z φ ∧ |φ * 2 ^ N - t| ≤ 200 * m

lemma Angle.spec {N : ℕ} {A : Angle} (h : A.check N = true) : Approx N (gprod A.stages.reverse) A.t 1 := by
  simp only [Angle.check, Bool.and_eq_true, Nat.ble_eq, near_iff, List.all_eq_true] at h
  --> h : (A.stages.length ≤ 100 ∧ ∀ x ∈ A.stages, Stage.valid N (N + A.extra) x = true) ∧ |↑(A.t * ↑(total (N + A.extra) A.stages).1 * ↑(2 ^ A.extra)) - ↑↑(total (N + A.extra) A.stages).2| ≤ ↑(100 * (total (N + A.extra) A.stages).1 * 2 ^ A.extra)
  obtain ⟨⟨h1, h2⟩, h3⟩ := h
  --> h3 : |↑(A.t * ↑(total (N + A.extra) A.stages).1 * ↑(2 ^ A.extra)) - ↑↑(total (N + A.extra) A.stages).2| ≤ ↑(100 * (total (N + A.extra) A.stages).1 * 2 ^ A.extra)
  --> h1 : A.stages.length ≤ 100;  h2 : ∀ x ∈ A.stages, Stage.valid N (N + A.extra) x = true
  obtain ⟨a1, a2⟩ := total_spec _ h2
  --> a1 : 0 < (total (N + A.extra) A.stages).1
  --> a2 : |(List.map Stage.angle A.stages).sum - ↑(total (N + A.extra) A.stages).2 / (↑(total (N + A.extra) A.stages).1 * 2 ^ (N + A.extra))| ≤ ↑A.stages.length / 2 ^ N
  refine ⟨_, gprod_spec _, ?_⟩
  --> ⊢ |(List.map Stage.angle A.stages.reverse).sum * 2 ^ N - ↑A.t| ≤ 200 * ↑1
  rw [List.map_reverse, List.sum_reverse]
  --> ⊢ |(List.map Stage.angle A.stages).sum * 2 ^ N - ↑A.t| ≤ 200 * ↑1
  generalize total _ _ = f at *
  --> f : ℕ × ℕ;  h3 : |↑(A.t * ↑f.1 * ↑(2 ^ A.extra)) - ↑↑f.2| ≤ ↑(100 * f.1 * 2 ^ A.extra);  a1 : 0 < f.1
  --> a2 : |(List.map Stage.angle A.stages).sum - ↑f.2 / (↑f.1 * 2 ^ (N + A.extra))| ≤ ↑A.stages.length / 2 ^ N
  generalize (A.stages.map Stage.angle).sum = φ at *
  --> φ : ℝ;  a2 : |φ - ↑f.2 / (↑f.1 * 2 ^ (N + A.extra))| ≤ ↑A.stages.length / 2 ^ N
  --> ⊢ |φ * 2 ^ N - ↑A.t| ≤ 200 * ↑1
  have : (0 : ℝ) < f.1 := by exact_mod_cast a1
  have h1 : (A.stages.length : ℝ) ≤ 100 := by exact_mod_cast h1
  push_cast at h3 ⊢
  --> h3 : |↑A.t * ↑f.1 * 2 ^ A.extra - ↑f.2| ≤ 100 * ↑f.1 * 2 ^ A.extra  ⊢ |φ * 2 ^ N - ↑A.t| ≤ 200 * 1
  have b1 : |A.t - f.2 / (f.1 * 2 ^ A.extra : ℝ)| ≤ 100 :=
    rescale h3 (f.1 * 2 ^ A.extra) (by positivity) (by field_simp) (by field_simp)
  have b2 : |φ * 2 ^ N - f.2 / (f.1 * 2 ^ A.extra : ℝ)| ≤ A.stages.length :=
    rescale a2 (1 / 2 ^ N) (by positivity) (by rw [pow_add]; field_simp) (by field_simp)
  rw [abs_le] at *
  --> a2 : -(↑A.stages.length / 2 ^ N) ≤ … ∧ φ - ↑f.2 / (↑f.1 * 2 ^ (N + A.extra)) ≤ ↑A.stages.length / 2 ^ N
  --> h3 : -(100 * ↑f.1 * 2 ^ A.extra) ≤ ↑A.t * ↑f.1 * 2 ^ A.extra - ↑f.2 ∧ ↑A.t * ↑f.1 * 2 ^ A.extra - ↑f.2 ≤ 100 * ↑f.1 * 2 ^ A.extra
  --> b1 : -100 ≤ ↑A.t - ↑f.2 / (↑f.1 * 2 ^ A.extra) ∧ ↑A.t - ↑f.2 / (↑f.1 * 2 ^ A.extra) ≤ 100
  --> b2 : -↑A.stages.length ≤ … ∧ φ * 2 ^ N - ↑f.2 / (↑f.1 * 2 ^ A.extra) ≤ ↑A.stages.length
  --> ⊢ -(200 * 1) ≤ φ * 2 ^ N - ↑A.t ∧ φ * 2 ^ N - ↑A.t ≤ 200 * 1
  constructor <;> linarith

lemma Approx.mul {N z w t u m k} (h : Approx N z t m) (g : Approx N w u k) : Approx N (gmul z w) (t + u) (m + k) := by
  obtain ⟨φ, a1, a2⟩ := h
  --> φ : ℝ;  a1 : HasArg z φ;  a2 : |φ * 2 ^ N - ↑t| ≤ 200 * ↑m
  obtain ⟨ψ, b1, b2⟩ := g
  --> ψ : ℝ;  b1 : HasArg w ψ;  b2 : |ψ * 2 ^ N - ↑u| ≤ 200 * ↑k
  refine ⟨_, a1.mul b1, ?_⟩
  --> ⊢ |(φ + ψ) * 2 ^ N - ↑(t + u)| ≤ 200 * ↑(m + k)
  push_cast; rw [abs_le] at *
  --> a2 : -(200 * ↑m) ≤ φ * 2 ^ N - ↑t ∧ φ * 2 ^ N - ↑t ≤ 200 * ↑m
  --> b2 : -(200 * ↑k) ≤ ψ * 2 ^ N - ↑u ∧ ψ * 2 ^ N - ↑u ≤ 200 * ↑k
  --> ⊢ -(200 * (↑m + ↑k)) ≤ (φ + ψ) * 2 ^ N - (↑t + ↑u) ∧ (φ + ψ) * 2 ^ N - (↑t + ↑u) ≤ 200 * (↑m + ↑k)
  constructor <;> linarith

noncomputable def combine (l : List (ℕ × Angle)) : (ℤ × ℤ) × ℤ × ℕ :=
  l.foldr (fun b r => (gmul (gpow (gprod b.2.stages.reverse) 20 b.1) r.1, b.1 * b.2.t + r.2.1, b.1 + r.2.2)) ((1, 0), 0, 0)

lemma combine_spec {N : ℕ} (l : List (ℕ × Angle)) (h : ∀ b ∈ l, b.2.check N = true) (hm : (combine l).2.2 ≤ 1000000) :
    Approx N (combine l).1 (combine l).2.1 (combine l).2.2 := by
  induction l with
  --> h : ∀ b ∈ [], Angle.check N b.2 = true;  hm : (combine []).2.2 ≤ 1000000
  --> ⊢ Approx N (combine []).1 (combine []).2.1 (combine []).2.2
  | nil => exact ⟨0, HasArg.one, by simp [combine]⟩
  | cons b l ih =>
    --> b : ℕ × Angle
    --> ih : (∀ b ∈ l, Angle.check N b.2 = true) → (combine l).2.2 ≤ 1000000 → Approx N (combine l).1 (combine l).2.1 (combine l).2.2
    --> h : ∀ b_1 ∈ b :: l, Angle.check N b_1.2 = true;  hm : (combine (b :: l)).2.2 ≤ 1000000
    --> ⊢ Approx N (combine (b :: l)).1 (combine (b :: l)).2.1 (combine (b :: l)).2.2
    rw [combine, List.foldr_cons, ← combine] at hm ⊢
    --> hm : (gmul (gpow (gprod b.2.stages.reverse) 20 b.1) (combine l).1, ↑b.1 * b.2.t + (combine l).2.1, b.1 + (combine l).2.2).2.2 ≤ 1000000
    --> ⊢ Approx N (gmul (gpow (gprod b.2.stages.reverse) 20 b.1) (combine l).1, ↑b.1 * b.2.t + (combine l).2.1, b.1 + (combine l).2.2).1 (gmul (gpow (gprod b.2.stages.reverse) 20 b.1) (combine l).1, ↑b.1 * b.2.t + (combine l).2.1, b.1 + (combine l).2.2).2.1 (gmul (gpow (gprod b.2.stages.reverse) 20 b.1) (combine l).1, ↑b.1 * b.2.t + (combine l).2.1, b.1 + (combine l).2.2).2.2
    dsimp only at hm ⊢
    --> hm : b.1 + (combine l).2.2 ≤ 1000000
    --> ⊢ Approx N (gmul … (combine l).1) (↑b.1 * b.2.t + (combine l).2.1) (b.1 + (combine l).2.2)
    refine Approx.mul ?_ (ih (fun s hs => h s (by simp [hs])) (by omega))
    --> ⊢ Approx N (gpow (gprod b.2.stages.reverse) 20 b.1) (↑b.1 * b.2.t) b.1
    obtain ⟨φ, a1, a2⟩ := Angle.spec (h b (by simp))
    --> φ : ℝ;  a1 : HasArg (gprod b.2.stages.reverse) φ;  a2 : |φ * 2 ^ N - ↑b.2.t| ≤ 200 * ↑1
    refine ⟨_, a1.pow 20 b.1 (by omega), ?_⟩
    --> ⊢ |↑b.1 * φ * 2 ^ N - ↑(↑b.1 * b.2.t)| ≤ 200 * ↑b.1
    push_cast at a2 ⊢
    --> a2 : |φ * 2 ^ N - ↑b.2.t| ≤ 200 * 1  ⊢ |↑b.1 * φ * 2 ^ N - ↑b.1 * ↑b.2.t| ≤ 200 * ↑b.1
    rw [mul_assoc, ← mul_sub, abs_mul, Nat.abs_cast]
    --> ⊢ ↑b.1 * |φ * 2 ^ N - ↑b.2.t| ≤ 200 * ↑b.1
    nlinarith [b.1.cast_nonneg (α := ℝ)]

/-- An angle `t / H²`, with cosine about `c / H²` and sine about `s / H`. -/
structure Trig where
  t : ℤ
  c : ℤ
  s : ℤ

def Trig.OK (M : ℕ) (p : Trig) : Prop :=
  |Real.cos (p.t / (2 ^ M) ^ 2) - p.c / (2 ^ M) ^ 2| ≤ 2 ^ 30 / (2 ^ M) ^ 2 ∧
    |Real.sin (p.t / (2 ^ M) ^ 2) - p.s / 2 ^ M| ≤ 2 ^ 30 / 2 ^ M

def Trig.neg (p : Trig) : Trig := ⟨-p.t, p.c, -p.s⟩

lemma Trig.OK.neg {M : ℕ} {p : Trig} (h : p.OK M) : p.neg.OK M := by
  simpa only [Trig.OK, Trig.neg, Int.cast_neg, neg_div, Real.cos_neg, Real.sin_neg, ← neg_sub', abs_neg] using h

/-- Half of the angle is an integer combination of the shared angles, plus some arctangents of its own. -/
structure Point where
  digits : List ℕ
  stages : List Stage
  extra : ℕ
  t : ℤ
  c : ℤ
  s : ℤ

def Point.trig (p : Point) : Trig := ⟨2 * p.t, p.c, p.s⟩

def double (M : ℕ) (z : ℤ × ℤ) (c s : ℤ) : Bool :=
  near ((z.1 * z.1 - z.2 * z.2) * (2 ^ (M * 2) : ℕ)) (c * (z.1 * z.1 + z.2 * z.2)) (z.1 * z.1 + z.2 * z.2).natAbs &&
    near (2 * z.1 * z.2 * (2 ^ M : ℕ)) (s * (z.1 * z.1 + z.2 * z.2)) (z.1 * z.1 + z.2 * z.2).natAbs

lemma double_spec {M z c s φ} (h : double M z c s = true) (k : HasArg z φ) :
    |Real.cos (2 * φ) - c / (2 ^ M) ^ 2| ≤ 1 / (2 ^ M) ^ 2 ∧ |Real.sin (2 * φ) - s / 2 ^ M| ≤ 1 / 2 ^ M := by
  obtain ⟨R, r0, r1, r2⟩ := k
  --> R : ℝ;  r0 : 0 < R;  r1 : ↑z.1 = R * Real.cos φ;  r2 : ↑z.2 = R * Real.sin φ
  simp only [double, Bool.and_eq_true, near_iff, Nat.cast_natAbs] at h
  --> h : |↑((z.1 * z.1 - z.2 * z.2) * ↑(2 ^ (M * 2))) - ↑(c * (z.1 * z.1 + z.2 * z.2))| ≤ ↑|z.1 * z.1 + z.2 * z.2| ∧ |↑(2 * z.1 * z.2 * ↑(2 ^ M)) - ↑(s * (z.1 * z.1 + z.2 * z.2))| ≤ ↑|z.1 * z.1 + z.2 * z.2|
  push_cast at h
  --> h : |(↑z.1 * ↑z.1 - ↑z.2 * ↑z.2) * 2 ^ (M * 2) - ↑c * (↑z.1 * ↑z.1 + ↑z.2 * ↑z.2)| ≤ |↑z.1 * ↑z.1 + ↑z.2 * ↑z.2| ∧ |2 * ↑z.1 * ↑z.2 * 2 ^ M - ↑s * (↑z.1 * ↑z.1 + ↑z.2 * ↑z.2)| ≤ |↑z.1 * ↑z.1 + ↑z.2 * ↑z.2|
  have e : (z.1 : ℝ) * z.1 + z.2 * z.2 = R ^ 2 := by
    rw [r1, r2]; /-> ⊢ R * Real.cos φ * (R * Real.cos φ) + R * Real.sin φ * (R * Real.sin φ) = R ^ 2 -/ linear_combination R ^ 2 * Real.cos_sq_add_sin_sq φ
  rw [e, abs_of_nonneg (sq_nonneg R), r1, r2, pow_mul] at h
  --> h : |(R * Real.cos φ * (R * Real.cos φ) - R * Real.sin φ * (R * Real.sin φ)) * (2 ^ M) ^ 2 - ↑c * R ^ 2| ≤ R ^ 2 ∧ |2 * (R * Real.cos φ) * (R * Real.sin φ) * 2 ^ M - ↑s * R ^ 2| ≤ R ^ 2
  rw [Real.cos_two_mul', Real.sin_two_mul]
  --> ⊢ |Real.cos φ ^ 2 - Real.sin φ ^ 2 - ↑c / (2 ^ M) ^ 2| ≤ 1 / (2 ^ M) ^ 2 ∧ |2 * Real.sin φ * Real.cos φ - ↑s / 2 ^ M| ≤ 1 / 2 ^ M
  exact ⟨rescale h.1 (R ^ 2 * (2 ^ M) ^ 2) (by positivity) (by field_simp) (by field_simp),
    rescale h.2 (R ^ 2 * 2 ^ M) (by positivity) (by field_simp) (by field_simp)⟩

noncomputable def Point.check (M : ℕ) (base : List Angle) (p : Point) : Bool :=
  Nat.ble (combine (p.digits.zip base)).2.2 1000000 &&
    Angle.check (M * 2) ⟨p.stages, p.extra, p.t - (combine (p.digits.zip base)).2.1⟩ &&
    double M (gmul (gprod p.stages.reverse) (combine (p.digits.zip base)).1) p.c p.s

def Shared (M : ℕ) (base : List Angle) : Prop := ∀ b ∈ base, b.check (M * 2) = true

lemma Shared.nil (M : ℕ) : Shared M [] := by simp [Shared]
lemma Shared.cons {M b l} (h : b.check (M * 2) = true) (k : Shared M l) : Shared M (b :: l) :=
  List.forall_mem_cons.2 ⟨h, k⟩

theorem Point.spec {M : ℕ} {base : List Angle} (hb : Shared M base) (p : Point) (h : p.check M base = true) :
    p.trig.OK M := by
  simp only [Point.check, Bool.and_eq_true, Nat.ble_eq] at h
  --> h : ((combine (p.digits.zip base)).2.2 ≤ 1000000 ∧ Angle.check (M * 2) { stages := p.stages, extra := p.extra, t := p.t - (combine (p.digits.zip base)).2.1 } = true) ∧ double M (gmul (gprod p.stages.reverse) (combine (p.digits.zip base)).1) p.c p.s = true
  obtain ⟨⟨h1, h2⟩, h3⟩ := h
  --> h3 : double M (gmul (gprod p.stages.reverse) (combine (p.digits.zip base)).1) p.c p.s = true
  --> h1 : (combine (p.digits.zip base)).2.2 ≤ 1000000
  --> h2 : Angle.check (M * 2) { stages := p.stages, extra := p.extra, t := p.t - (combine (p.digits.zip base)).2.1 } = true
  obtain ⟨φ, a1, a2⟩ := (Angle.spec h2).mul (combine_spec _ (fun b k => hb _ (List.of_mem_zip k).2) h1)
  --> φ : ℝ
  --> a1 : HasArg (gmul (gprod { stages := p.stages, extra := p.extra, t := p.t - (combine (p.digits.zip base)).2.1 }.stages.reverse) (combine (p.digits.zip base)).1) φ
  --> a2 : |φ * 2 ^ (M * 2) - ↑({ stages := p.stages, extra := p.extra, t := p.t - (combine (p.digits.zip base)).2.1 }.t + (combine (p.digits.zip base)).2.1)| ≤ 200 * ↑(1 + (combine (p.digits.zip base)).2.2)
  obtain ⟨b1, b2⟩ := double_spec h3 a1
  --> b1 : |Real.cos (2 * φ) - ↑p.c / (2 ^ M) ^ 2| ≤ 1 / (2 ^ M) ^ 2
  --> b2 : |Real.sin (2 * φ) - ↑p.s / 2 ^ M| ≤ 1 / 2 ^ M
  have h1 : ((combine (p.digits.zip base)).2.2 : ℝ) ≤ 1000000 := by exact_mod_cast h1
  rw [sub_add_cancel, pow_mul, abs_sub_comm] at a2
  --> a2 : |↑p.t - φ * (2 ^ M) ^ 2| ≤ 200 * ↑(1 + (combine (p.digits.zip base)).2.2)
  replace a2 := a2.trans (show _ ≤ (2 : ℝ) ^ 28 by push_cast; /-> ⊢ 200 * (1 + ↑(combine (p.digits.zip base)).2.2) ≤ 2 ^ 28 -/ linarith)
  --> a2 : |↑p.t - φ * (2 ^ M) ^ 2| ≤ 2 ^ 28
  simp only [Trig.OK, Point.trig]
  --> ⊢ |Real.cos (↑(2 * p.t) / (2 ^ M) ^ 2) - ↑p.c / (2 ^ M) ^ 2| ≤ 2 ^ 30 / (2 ^ M) ^ 2 ∧ |Real.sin (↑(2 * p.t) / (2 ^ M) ^ 2) - ↑p.s / 2 ^ M| ≤ 2 ^ 30 / 2 ^ M
  push_cast
  --> ⊢ |Real.cos (2 * ↑p.t / (2 ^ M) ^ 2) - ↑p.c / (2 ^ M) ^ 2| ≤ 2 ^ 30 / (2 ^ M) ^ 2 ∧ |Real.sin (2 * ↑p.t / (2 ^ M) ^ 2) - ↑p.s / 2 ^ M| ≤ 2 ^ 30 / 2 ^ M
  have hH : (1 : ℝ) ≤ 2 ^ M := one_le_pow₀ one_le_two
  generalize (2 : ℝ) ^ M = H at *
  --> H : ℝ;  b1 : |Real.cos (2 * φ) - ↑p.c / H ^ 2| ≤ 1 / H ^ 2
  --> b2 : |Real.sin (2 * φ) - ↑p.s / H| ≤ 1 / H;  a2 : |↑p.t - φ * H ^ 2| ≤ 2 ^ 28;  hH : 1 ≤ H
  --> ⊢ |Real.cos (2 * ↑p.t / H ^ 2) - ↑p.c / H ^ 2| ≤ 2 ^ 30 / H ^ 2 ∧ |Real.sin (2 * ↑p.t / H ^ 2) - ↑p.s / H| ≤ 2 ^ 30 / H
  have c0 : |2 * p.t / H ^ 2 - 2 * φ| ≤ 2 ^ 29 / H ^ 2 :=
    rescale a2 (H ^ 2 / 2) (by positivity) (by field_simp) (by field_simp)
  have c1 : 2 ^ 29 / H ^ 2 ≤ 2 ^ 29 / H := by gcongr; /-> ⊢ H ≤ H ^ 2 -/ nlinarith
  constructor
  --> ⊢ |Real.cos (2 * ↑p.t / H ^ 2) - ↑p.c / H ^ 2| ≤ 2 ^ 30 / H ^ 2
  · refine (abs_sub_le _ _ _).trans ((add_le_add ((Real.abs_cos_sub_cos_le _ _).trans c0) b1).trans ?_)
    --> ⊢ 2 ^ 29 / H ^ 2 + 1 / H ^ 2 ≤ 2 ^ 30 / H ^ 2
    rw [← add_div]; gcongr; /-> ⊢ 2 ^ 29 + 1 ≤ 2 ^ 30 -/ norm_num
  --> ⊢ |Real.sin (2 * ↑p.t / H ^ 2) - ↑p.s / H| ≤ 2 ^ 30 / H
  · refine (abs_sub_le _ _ _).trans ((add_le_add ((Real.abs_sin_sub_sin_le _ _).trans (c0.trans c1)) b2).trans ?_)
    --> ⊢ 2 ^ 29 / H + 1 / H ≤ 2 ^ 30 / H
    rw [← add_div]; gcongr; norm_num

end FK

/-! # The energy of the refined state -/

namespace FK
open Numerics Finset

lemma pi_approx {θ c ε : ℝ} (h0 : |θ - 3 / 2| ≤ 1 / 2) (h1 : |Real.cos θ - c| ≤ 2 ^ 30 * ε ^ 2) (h2 : |c| ≤ 2 ^ 10 * ε)
    (hε : ε ^ 2 ≤ ε / 2 ^ 100) : |Real.pi - 2 * (θ + c)| ≤ 2 ^ 32 * ε ^ 2 := by
  rw [← Real.sin_pi_div_two_sub] at h1
  --> h1 : |Real.sin (Real.pi / 2 - θ) - c| ≤ 2 ^ 30 * ε ^ 2
  rw [abs_le] at h0 h1 h2
  --> h0 : -(1 / 2) ≤ θ - 3 / 2 ∧ θ - 3 / 2 ≤ 1 / 2
  --> h1 : -(2 ^ 30 * ε ^ 2) ≤ Real.sin (Real.pi / 2 - θ) - c ∧ Real.sin (Real.pi / 2 - θ) - c ≤ 2 ^ 30 * ε ^ 2
  --> h2 : -(2 ^ 10 * ε) ≤ c ∧ c ≤ 2 ^ 10 * ε
  have a0 : |Real.pi / 2 - θ| ≤ 1 := abs_le.2 ⟨by linarith [Real.pi_gt_three], by linarith [Real.pi_lt_four]⟩
  rw [show Real.pi - 2 * (θ + c) = 2 * (Real.pi / 2 - θ - c) by ring]
  --> ⊢ |2 * (Real.pi / 2 - θ - c)| ≤ 2 ^ 32 * ε ^ 2
  generalize Real.pi / 2 - θ = d at *
  --> d : ℝ;  h1 : -(2 ^ 30 * ε ^ 2) ≤ Real.sin d - c ∧ Real.sin d - c ≤ 2 ^ 30 * ε ^ 2;  a0 : |d| ≤ 1
  --> ⊢ |2 * (d - c)| ≤ 2 ^ 32 * ε ^ 2
  have n0 := abs_nonneg d
  --> n0 : 0 ≤ |d|
  have a1 : |Real.sin d - d| ≤ |d| ^ 2 / 2 := by
    have b1 := abs_le.1 (Real.sin_bound a0)
    --> b1 : -(|d| ^ 5 / 100) ≤ Real.sin d - (d - d ^ 3 / 6) ∧ Real.sin d - (d - d ^ 3 / 6) ≤ |d| ^ 5 / 100
    have b2 : ∀ k, 2 ≤ k → |d| ^ k ≤ |d| ^ 2 := fun k hk => pow_le_pow_of_le_one n0 a0 hk
    have b3 := abs_le.1 ((abs_pow d 3).trans_le (b2 3 (by omega)))
    --> b3 : -|d| ^ 2 ≤ d ^ 3 ∧ d ^ 3 ≤ |d| ^ 2
    have := b2 4 (by omega); have := b2 5 (by omega)
    --> this✝ : |d| ^ 4 ≤ |d| ^ 2;  this : |d| ^ 5 ≤ |d| ^ 2
    exact abs_le.2 ⟨by linarith, by linarith⟩
  rw [abs_le] at a1
  --> a1 : -(|d| ^ 2 / 2) ≤ Real.sin d - d ∧ Real.sin d - d ≤ |d| ^ 2 / 2
  have a2 : |d| ≤ |d| ^ 2 / 2 + 2 ^ 11 * ε := abs_le.2 ⟨by linarith, by linarith⟩
  have a3 : |d| ≤ 2 ^ 12 * ε := by nlinarith
  have a4 := pow_le_pow_left₀ n0 a3 2
  --> a4 : |d| ^ 2 ≤ (2 ^ 12 * ε) ^ 2
  exact abs_le.2 ⟨by linarith, by linarith⟩

/-- The error analysis, with `θ = 2πy`, `p ≈ π`, `c ≈ cos θ`, `s ≈ sin θ` and `d ≈ 2π * stretch`. -/
lemma refine_real {ε p e0 : ℝ} {θ c s d : ℕ → ℝ} (ε0 : 0 < ε) (ε1 : ε ≤ 1 / 2 ^ 100)
    (hp : |Real.pi - p| ≤ 2 ^ 32 * ε ^ 2) (he : |e0| ≤ 1)
    (hd : ∀ i, d i = θ (nxt i) - θ i + 2 * p * (jump i - a))
    (hc : ∀ i, |Real.cos (θ i) - c i| ≤ 2 ^ 30 * ε ^ 2) (hs : ∀ i, |Real.sin (θ i) - s i| ≤ 2 ^ 30 * ε)
    (h : ∀ i < q, jump i ≤ 2 ∧ |d i| ≤ 10 ∧ |z i| ≤ 1 ∧ |θ i - 2 * p * z i| ≤ 1 / 2 ^ 110 ∧
      |d i - d (nxt i) + K * s (nxt i)| ≤ 2 ^ 30 * ε)
    (hsum : |∑ i ∈ range q, (d i ^ 2 / 2 + K * (1 - c i)) - q * (4 * p ^ 2 * e0)| ≤ q * (2 ^ 30 * ε ^ 2)) :
    ∃ y e, Refined y e (2 ^ 40 * ε) ∧ |e - e0| ≤ 2 ^ 50 * ε ^ 2 := by
  have hq : (0 : ℝ) < q := by exact_mod_cast q_pos
  have p3 := Real.pi_gt_three; have p4 := Real.pi_lt_four
  --> p3 : 3 < Real.pi;  p4 : Real.pi < 4
  have ε2 : ε ^ 2 ≤ ε / 2 ^ 100 := by nlinarith
  have ε3 : 0 < ε ^ 2 := by positivity
  have shrink : ∀ {k x b : ℝ}, 1 ≤ k → |k * x| ≤ b → |x| ≤ b := fun {k x b} hk h => by
    --> k x b : ℝ;  hk : 1 ≤ k;  h : |k * x| ≤ b  ⊢ |x| ≤ b
    rw [abs_mul, abs_of_pos (by linarith)] at h; /-> h : k * |x| ≤ b -/ nlinarith [abs_nonneg x]
  obtain ⟨y, hy⟩ : ∃ y : ℕ → ℝ, ∀ i, θ i = 2 * Real.pi * y i := ⟨fun i => θ i / (2 * Real.pi), fun i => by field_simp⟩
  have hD : ∀ i < q, |2 * Real.pi * stretch y i - d i| ≤ 2 ^ 32 * ε ^ 2 * 4 := fun i hi => by
    --> i : ℕ;  hi : i < q  ⊢ |2 * Real.pi * stretch y i - d i| ≤ 2 ^ 32 * ε ^ 2 * 4
    have j1 : (jump i : ℝ) ≤ 2 := by exact_mod_cast (h i hi).1
    have j0 : (0 : ℝ) ≤ jump i := by positivity
    rw [show 2 * Real.pi * stretch y i - d i = (Real.pi - p) * (2 * (jump i - a)) by rw [hd, hy, hy, stretch]; /-> ⊢ 2 * Real.pi * (y (nxt i) + ↑(jump i) - y i - a) - (2 * Real.pi * y (nxt i) - 2 * Real.pi * y i + 2 * p * (↑(jump i) - a)) = … -/ ring]
    --> ⊢ |(Real.pi - p) * (2 * (↑(jump i) - a))| ≤ 2 ^ 32 * ε ^ 2 * 4
    exact abs_mul_le' hp (abs_le.2 ⟨by linarith [a_le], by linarith [a_nonneg]⟩)
  obtain ⟨e, hE⟩ : ∃ e : ℝ, ∑ i ∈ range q, (stretch y i ^ 2 / 2 + V (y i)) = q * e := ⟨_, (mul_div_cancel₀ _ hq.ne').symm⟩
  refine ⟨y, e, ⟨hE, fun i hi => ?_, fun i hi => ?_⟩, ?_⟩
  --> i : ℕ;  hi : i < q  ⊢ |y i - z i| ≤ tau
  · obtain ⟨-, -, a1, a2, -⟩ := h i hi
    --> a1 : |z i| ≤ 1;  a2 : |θ i - 2 * p * z i| ≤ 1 / 2 ^ 110
    have a3 := abs_le.1 (abs_mul_le' hp a1)
    --> a3 : -(2 ^ 32 * ε ^ 2 * 1) ≤ (Real.pi - p) * z i ∧ (Real.pi - p) * z i ≤ 2 ^ 32 * ε ^ 2 * 1
    rw [hy, abs_le] at a2
    --> a2 : -(1 / 2 ^ 110) ≤ 2 * Real.pi * y i - 2 * p * z i ∧ 2 * Real.pi * y i - 2 * p * z i ≤ 1 / 2 ^ 110
    unfold tau
    --> ⊢ |y i - z i| ≤ 1 / 10 ^ 29
    exact shrink (k := 2 * Real.pi) (by linarith) (abs_le.2 ⟨by linarith, by linarith⟩)
  --> i : ℕ;  hi : i < q  ⊢ |stretch y i - stretch y (nxt i) + V1 (y (nxt i))| ≤ 2 ^ 40 * ε
  · have a1 := abs_le.1 (h i hi).2.2.2.2
    --> a1 : -(2 ^ 30 * ε) ≤ d i - d (nxt i) + K * s (nxt i) ∧ d i - d (nxt i) + K * s (nxt i) ≤ 2 ^ 30 * ε
    have a2 := abs_le.1 (hD i hi); have a3 := abs_le.1 (hD _ (nxt_lt i))
    --> a2 : -(2 ^ 32 * ε ^ 2 * 4) ≤ 2 * Real.pi * stretch y i - d i ∧ 2 * Real.pi * stretch y i - d i ≤ 2 ^ 32 * ε ^ 2 * 4
    --> a3 : -(2 ^ 32 * ε ^ 2 * 4) ≤ 2 * Real.pi * stretch y (nxt i) - d (nxt i) ∧ 2 * Real.pi * stretch y (nxt i) - d (nxt i) ≤ 2 ^ 32 * ε ^ 2 * 4
    have a4 := abs_le.1 (abs_mul_le' K_abs (hs (nxt i)))
    --> a4 : -(6 * (2 ^ 30 * ε)) ≤ K * (Real.sin (θ (nxt i)) - s (nxt i)) ∧ K * (Real.sin (θ (nxt i)) - s (nxt i)) ≤ 6 * (2 ^ 30 * ε)
    have a5 : 2 * Real.pi * V1 (y (nxt i)) = K * Real.sin (θ (nxt i)) := by rw [hy, V1]; /-> ⊢ 2 * Real.pi * (K * Real.sin (2 * Real.pi * y (nxt i)) / (2 * Real.pi)) = K * Real.sin (2 * Real.pi * y (nxt i)) -/ field_simp
    exact shrink (k := 2 * Real.pi) (by linarith) (abs_le.2 ⟨by linarith, by linarith⟩)
  --> ⊢ |e - e0| ≤ 2 ^ 50 * ε ^ 2
  · have a1 : |∑ i ∈ range q, (4 * Real.pi ^ 2 * (stretch y i ^ 2 / 2 + V (y i)) - (d i ^ 2 / 2 + K * (1 - c i)))|
        ≤ ∑ _i ∈ range q, 2 ^ 40 * ε ^ 2 := by
      refine (abs_sum_le_sum_abs _ _).trans (sum_le_sum fun i hi => ?_)
      --> i : ℕ;  hi : i ∈ range q
      --> ⊢ |4 * Real.pi ^ 2 * (stretch y i ^ 2 / 2 + V (y i)) - (d i ^ 2 / 2 + K * (1 - c i))| ≤ 2 ^ 40 * ε ^ 2
      rw [mem_range] at hi
      --> hi : i < q
      have b0 := abs_le.1 (h i hi).2.1
      --> b0 : -10 ≤ d i ∧ d i ≤ 10
      have b1 := abs_le.1 (hD i hi)
      --> b1 : -(2 ^ 32 * ε ^ 2 * 4) ≤ 2 * Real.pi * stretch y i - d i ∧ 2 * Real.pi * stretch y i - d i ≤ 2 ^ 32 * ε ^ 2 * 4
      have b2 := abs_le.1 (abs_mul_le' (hD i hi) (show |2 * Real.pi * stretch y i + d i| ≤ 21 from abs_le.2 ⟨by linarith, by linarith⟩))
      --> b2 : -(2 ^ 32 * ε ^ 2 * 4 * 21) ≤ (2 * Real.pi * stretch y i - d i) * (2 * Real.pi * stretch y i + d i) ∧ (2 * Real.pi * stretch y i - d i) * (2 * Real.pi * stretch y i + d i) ≤ 2 ^ 32 * ε ^ 2 * 4 * 21
      have b3 := abs_le.1 (abs_mul_le' K_abs (hc i))
      --> b3 : -(6 * (2 ^ 30 * ε ^ 2)) ≤ K * (Real.cos (θ i) - c i) ∧ K * (Real.cos (θ i) - c i) ≤ 6 * (2 ^ 30 * ε ^ 2)
      have b4 : 4 * Real.pi ^ 2 * V (y i) = K * (1 - Real.cos (θ i)) := by rw [hy, V]; field_simp; /-> ⊢ 4 * K * (1 - Real.cos (Real.pi * 2 * y i)) = K * 2 ^ 2 * (1 - Real.cos (Real.pi * 2 * y i)) -/ ring
      exact abs_le.2 ⟨by linarith, by linarith⟩
    rw [sum_sub_distrib, ← mul_sum, hE, sum_const, card_range, nsmul_eq_mul] at a1
    --> a1 : |4 * Real.pi ^ 2 * (↑q * e) - ∑ x ∈ range q, (d x ^ 2 / 2 + K * (1 - c x))| ≤ ↑q * (2 ^ 40 * ε ^ 2)
    have a2 : |q * (4 * Real.pi ^ 2 * e - 4 * p ^ 2 * e0)| ≤ q * ((2 ^ 40 + 2 ^ 30) * ε ^ 2) := by
      rw [abs_le] at a1 hsum ⊢; /-> hsum : -(↑q * (2 ^ 30 * ε ^ 2)) ≤ … ∧ ∑ i ∈ range q, (d i ^ 2 / 2 + K * (1 - c i)) - ↑q * (4 * p ^ 2 * e0) ≤ ↑q * (2 ^ 30 * ε ^ 2);  a1 : -(↑q * (2 ^ 40 * ε ^ 2)) ≤ … ∧ 4 * Real.pi ^ 2 * (↑q * e) - ∑ x ∈ range q, (d x ^ 2 / 2 + K * (1 - c x)) ≤ ↑q * (2 ^ 40 * ε ^ 2)  ⊢ -(↑q * ((2 ^ 40 + 2 ^ 30) * ε ^ 2)) ≤ … ∧ ↑q * (4 * Real.pi ^ 2 * e - 4 * p ^ 2 * e0) ≤ ↑q * ((2 ^ 40 + 2 ^ 30) * ε ^ 2) -/ constructor <;> linarith
    rw [abs_mul, abs_of_pos hq] at a2
    --> a2 : ↑q * |4 * Real.pi ^ 2 * e - 4 * p ^ 2 * e0| ≤ ↑q * ((2 ^ 40 + 2 ^ 30) * ε ^ 2)
    have a3 := abs_le.1 (le_of_mul_le_mul_left a2 hq)
    --> a3 : -((2 ^ 40 + 2 ^ 30) * ε ^ 2) ≤ 4 * Real.pi ^ 2 * e - 4 * p ^ 2 * e0 ∧ 4 * Real.pi ^ 2 * e - 4 * p ^ 2 * e0 ≤ (2 ^ 40 + 2 ^ 30) * ε ^ 2
    have a4 := abs_le.1 hp
    --> a4 : -(2 ^ 32 * ε ^ 2) ≤ Real.pi - p ∧ Real.pi - p ≤ 2 ^ 32 * ε ^ 2
    have a5 := abs_le.1 (abs_mul_le' (abs_mul_le' hp (show |Real.pi + p| ≤ 9 from abs_le.2 ⟨by linarith, by linarith⟩)) he)
    --> a5 : -(2 ^ 32 * ε ^ 2 * 9 * 1) ≤ (Real.pi - p) * (Real.pi + p) * e0 ∧ (Real.pi - p) * (Real.pi + p) * e0 ≤ 2 ^ 32 * ε ^ 2 * 9 * 1
    exact shrink (k := 4 * Real.pi ^ 2) (by nlinarith only [p3]) (abs_le.2 ⟨by linarith, by linarith⟩)

noncomputable def sumTo (f : ℕ → ℤ) (n : ℕ) : ℤ := Nat.rec 0 (fun i s => s + f i) n

lemma sumTo_eq (f : ℕ → ℤ) (n : ℕ) : sumTo f n = ∑ i ∈ range n, f i := by
  induction n with
  --> ⊢ sumTo f 0 = ∑ i ∈ range 0, f i
  | zero => rfl
  --> ih : sumTo f n = ∑ i ∈ range n, f i  ⊢ sumTo f (n + 1) = ∑ i ∈ range (n + 1), f i
  | succ n ih => rw [sum_range_succ, ← ih]; /-> ⊢ sumTo f (n + 1) = sumTo f n + f n -/ rfl

noncomputable def zint (i : ℕ) : ℤ := (zhigh i * 2 ^ 60 + zlow i : ℕ) - (2 ^ 120 : ℕ)

noncomputable def dint (den an : ℕ) (right : Trig) (atom : ℕ → Trig) (i : ℕ) : ℤ :=
  den * ((atom (nxt i)).t - (atom i).t) + 4 * (right.t + right.c) * (jump i * den - an)

/-- Here `a = an / den`, `K = kn / den`, `right` is a right angle, and the energy is about `e0 / 4^M`. -/
noncomputable def stateCheck (M den an kn : ℕ) (right : Trig) (atom : ℕ → Trig) (e0 : ℤ) : Bool :=
  Nat.ble 100 M && Nat.ble 1 den && near (2 * right.t) (3 * 2 ^ (M * 2) : ℕ) (2 ^ (M * 2)) &&
    near right.c 0 (2 ^ 10 * 2 ^ M) && near e0 0 (2 ^ (M * 2)) &&
    (List.range q).all (fun i => Nat.ble (jump i) 2 && near (dint den an right atom i) 0 (10 * den * 2 ^ (M * 2)) &&
      near (zint i) 0 (2 ^ 120) &&
      near ((atom i).t * (2 ^ 120 : ℕ)) (4 * (right.t + right.c) * zint i) (2 ^ 10 * 2 ^ (M * 2)) &&
      near (dint den an right atom i + kn * (atom (nxt i)).s * (2 ^ M : ℕ)) (dint den an right atom (nxt i)) (2 ^ 30 * den * 2 ^ M)) &&
    near ((sumTo (fun i => dint den an right atom i * dint den an right atom i) q +
        sumTo (fun i => (2 ^ (M * 2) : ℕ) - (atom i).c) q * (2 * den * kn * 2 ^ (M * 2) : ℕ)) * (2 ^ (M * 2) : ℕ))
      ((32 * q * den * den : ℕ) * e0 * ((right.t + right.c) * (right.t + right.c)))
      (2 ^ 31 * q * den * den * 2 ^ (M * 2) * 2 ^ (M * 2))

/-- The least energy per atom is within `2^140 / 4^M` of `e0 / 4^M`. -/
def Encloses (M : ℕ) (e0 : ℤ) : Prop :=
  ∀ L U : ℝ, L ≤ (e0 - 2 ^ 140) / 2 ^ (M * 2) → (e0 + 2 ^ 140) / 2 ^ (M * 2) ≤ U → Facts → Claim L ∧ ¬Claim U

theorem state_spec (M den an kn : ℕ) (right : Trig) (atom : ℕ → Trig) (e0 : ℤ) (ha : a = an / den) (hK : K = kn / den)
    (hr : right.OK M) (hat : ∀ i, (atom i).OK M) (h : stateCheck M den an kn right atom e0 = true) : Encloses M e0 := by
  have hz : ∀ i, (zint i : ℝ) = z i * 2 ^ 120 := fun i => by unfold zint z; push_cast; /-> i : ℕ  ⊢ ↑(zhigh i) * 1152921504606846976 + ↑(zlow i) - 1329227995784915872903807060280344576 = (↑(zhigh i) / 2 ^ 60 + ↑(zlow i) / 2 ^ 120 - 1) * 2 ^ 120 -/ ring
  simp only [stateCheck, Bool.and_eq_true, Nat.ble_eq, near_iff, List.all_eq_true, List.mem_range, sumTo_eq] at h
  obtain ⟨⟨⟨⟨⟨⟨hM, hden⟩, h1⟩, h2⟩, h3⟩, h4⟩, h5⟩ := h
  --> h5 : |↑((∑ i ∈ range q, dint den an right atom i * dint den an right atom i + (∑ i ∈ range q, (↑(2 ^ (M * 2)) - (atom i).c)) * ↑(2 * den * kn * 2 ^ (M * 2))) * ↑(2 ^ (M * 2))) - ↑(↑(32 * q * den * den) * e0 * ((right.t + right.c) * (right.t + right.c)))| ≤ ↑(2 ^ 31 * q * den * den * 2 ^ (M * 2) * 2 ^ (M * 2))
  --> h4 : ∀ x < q, (((jump x ≤ 2 ∧ |↑(dint den an right atom x) - ↑0| ≤ ↑(10 * den * 2 ^ (M * 2))) ∧ |↑(zint x) - ↑0| ≤ ↑(2 ^ 120)) ∧ |↑((atom x).t * ↑(2 ^ 120)) - ↑(4 * (right.t + right.c) * zint x)| ≤ ↑(2 ^ 10 * 2 ^ (M * 2))) ∧ |↑(dint den an right atom x + ↑kn * (atom (nxt x)).s * ↑(2 ^ M)) - ↑(dint den an right atom (nxt x))| ≤ ↑(2 ^ 30 * den * 2 ^ M)
  --> h3 : |↑e0 - ↑0| ≤ ↑(2 ^ (M * 2));  h2 : |↑right.c - ↑0| ≤ ↑(2 ^ 10 * 2 ^ M)
  --> h1 : |↑(2 * right.t) - ↑↑(3 * 2 ^ (M * 2))| ≤ ↑(2 ^ (M * 2));  hM : 100 ≤ M;  hden : 1 ≤ den
  have hH : (2 : ℝ) ^ 100 ≤ 2 ^ M := pow_le_pow_right₀ one_le_two hM
  have hden : (0 : ℝ) < den := by exact_mod_cast hden
  unfold Encloses
  --> ⊢ ∀ (L U : ℝ), L ≤ (↑e0 - 2 ^ 140) / 2 ^ (M * 2) → (↑e0 + 2 ^ 140) / 2 ^ (M * 2) ≤ U → Facts → Claim L ∧ ¬Claim U
  unfold Trig.OK at hr hat
  --> hr : |Real.cos (↑right.t / (2 ^ M) ^ 2) - ↑right.c / (2 ^ M) ^ 2| ≤ 2 ^ 30 / (2 ^ M) ^ 2 ∧ |Real.sin (↑right.t / (2 ^ M) ^ 2) - ↑right.s / 2 ^ M| ≤ 2 ^ 30 / 2 ^ M
  --> hat : ∀ (i : ℕ), |Real.cos (↑(atom i).t / (2 ^ M) ^ 2) - ↑(atom i).c / (2 ^ M) ^ 2| ≤ 2 ^ 30 / (2 ^ M) ^ 2 ∧ |Real.sin (↑(atom i).t / (2 ^ M) ^ 2) - ↑(atom i).s / 2 ^ M| ≤ 2 ^ 30 / 2 ^ M
  push_cast [pow_mul, hz, sub_zero] at h1 h2 h3 h4 h5 ⊢
  --> h1 : |2 * ↑right.t - 3 * (2 ^ M) ^ 2| ≤ (2 ^ M) ^ 2;  h2 : |↑right.c| ≤ 1024 * 2 ^ M
  --> h3 : |↑e0| ≤ (2 ^ M) ^ 2
  --> h4 : ∀ x < q, (((jump x ≤ 2 ∧ |↑(dint den an right atom x)| ≤ 10 * ↑den * (2 ^ M) ^ 2) ∧ |z x * 2 ^ 120| ≤ 1329227995784915872903807060280344576) ∧ |↑(atom x).t * 1329227995784915872903807060280344576 - 4 * (↑right.t + ↑right.c) * (z x * 2 ^ 120)| ≤ 1024 * (2 ^ M) ^ 2) ∧ |↑(dint den an right atom x) + ↑kn * ↑(atom (nxt x)).s * 2 ^ M - ↑(dint den an right atom (nxt x))| ≤ 1073741824 * ↑den * 2 ^ M
  --> h5 : |(∑ x ∈ range q, ↑(dint den an right atom x) * ↑(dint den an right atom x) + (∑ x ∈ range q, ((2 ^ M) ^ 2 - ↑(atom x).c)) * (2 * ↑den * ↑kn * (2 ^ M) ^ 2)) * (2 ^ M) ^ 2 - 32 * ↑q * ↑den * ↑den * ↑e0 * ((↑right.t + ↑right.c) * (↑right.t + ↑right.c))| ≤ 2147483648 * ↑q * ↑den * ↑den * (2 ^ M) ^ 2 * (2 ^ M) ^ 2
  --> ⊢ ∀ (L U : ℝ), L ≤ (↑e0 - 2 ^ 140) / (2 ^ M) ^ 2 → (↑e0 + 2 ^ 140) / (2 ^ M) ^ 2 ≤ U → Facts → Claim L ∧ ¬Claim U
  generalize (2 : ℝ) ^ M = H at *
  --> H : ℝ
  --> hr : |Real.cos (↑right.t / H ^ 2) - ↑right.c / H ^ 2| ≤ 2 ^ 30 / H ^ 2 ∧ |Real.sin (↑right.t / H ^ 2) - ↑right.s / H| ≤ 2 ^ 30 / H
  --> hat : ∀ (i : ℕ), |Real.cos (↑(atom i).t / H ^ 2) - ↑(atom i).c / H ^ 2| ≤ 2 ^ 30 / H ^ 2 ∧ |Real.sin (↑(atom i).t / H ^ 2) - ↑(atom i).s / H| ≤ 2 ^ 30 / H
  --> hH : 2 ^ 100 ≤ H;  h1 : |2 * ↑right.t - 3 * H ^ 2| ≤ H ^ 2;  h2 : |↑right.c| ≤ 1024 * H
  --> h3 : |↑e0| ≤ H ^ 2
  --> h4 : ∀ x < q, (((jump x ≤ 2 ∧ |↑(dint den an right atom x)| ≤ 10 * ↑den * H ^ 2) ∧ …) ∧ … ≤ 1024 * H ^ 2) ∧ |↑(dint den an right atom x) + ↑kn * ↑(atom (nxt x)).s * H - ↑(dint den an right atom (nxt x))| ≤ 1073741824 * ↑den * H
  --> h5 : |(… + (∑ x ∈ range q, (H ^ 2 - ↑(atom x).c)) * (2 * ↑den * ↑kn * H ^ 2)) * H ^ 2 - …| ≤ 2147483648 * ↑q * ↑den * ↑den * H ^ 2 * H ^ 2
  --> ⊢ ∀ (L U : ℝ), L ≤ (↑e0 - 2 ^ 140) / H ^ 2 → (↑e0 + 2 ^ 140) / H ^ 2 ≤ U → Facts → Claim L ∧ ¬Claim U
  have H0 : 0 < H := by linarith
  have ε0 : 0 < 1 / H := by positivity
  have ε1 : 1 / H ≤ 1 / 2 ^ 100 := by gcongr
  have hp := pi_approx (θ := right.t / H ^ 2) (c := right.c / H ^ 2) (ε := 1 / H)
    (rescale h1 (2 * H ^ 2) (by positivity) (by field_simp) (by field_simp)) (hr.1.trans_eq (by ring))
    (rescale h2 (H ^ 2) (by positivity) rfl (by field_simp; norm_num)) (by nlinarith only [ε0, ε1])
  --> hp : |Real.pi - 2 * (↑right.t / H ^ 2 + ↑right.c / H ^ 2)| ≤ 2 ^ 32 * (1 / H) ^ 2
  obtain ⟨y, e, R, he⟩ := refine_real (e0 := e0 / H ^ 2) (θ := fun i => (atom i).t / H ^ 2)
    (c := fun i => (atom i).c / H ^ 2) (s := fun i => (atom i).s / H)
    (d := fun i => dint den an right atom i / (den * H ^ 2)) ε0 ε1 hp
    (rescale h3 (H ^ 2) (by positivity) rfl (by field_simp))
    (fun i => by simp only [dint, ha]; push_cast; field_simp; /-> i : ℕ  ⊢ ↑den * (↑(atom (nxt i)).t - ↑(atom i).t) + 4 * (↑right.t + ↑right.c) * (↑den * ↑(jump i) - ↑an) = ↑den * (↑(atom (nxt i)).t - ↑(atom i).t) + (↑right.t + ↑right.c) * (↑den * ↑(jump i) - ↑an) * 2 ^ 2 -/ ring)
    (fun i => (hat i).1.trans_eq (by ring)) (fun i => (hat i).2.trans_eq (by ring))
    (fun i hi => by
      --> i : ℕ;  hi : i < q
      --> ⊢ jump i ≤ 2 ∧ |↑(dint den an right atom i) / (↑den * H ^ 2)| ≤ 10 ∧ |z i| ≤ 1 ∧ |↑(atom i).t / H ^ 2 - 2 * (2 * (↑right.t / H ^ 2 + ↑right.c / H ^ 2)) * z i| ≤ 1 / 2 ^ 110 ∧ |↑(dint den an right atom i) / (↑den * H ^ 2) - ↑(dint den an right atom (nxt i)) / (↑den * H ^ 2) + K * (↑(atom (nxt i)).s / H)| ≤ 2 ^ 30 * (1 / H)
      obtain ⟨⟨⟨⟨a1, a2⟩, a3⟩, a4⟩, a5⟩ := h4 i hi
      --> a5 : |↑(dint den an right atom i) + ↑kn * ↑(atom (nxt i)).s * H - ↑(dint den an right atom (nxt i))| ≤ 1073741824 * ↑den * H
      --> a4 : |↑(atom i).t * 1329227995784915872903807060280344576 - 4 * (↑right.t + ↑right.c) * (z i * 2 ^ 120)| ≤ 1024 * H ^ 2
      --> a3 : |z i * 2 ^ 120| ≤ 1329227995784915872903807060280344576;  a1 : jump i ≤ 2
      --> a2 : |↑(dint den an right atom i)| ≤ 10 * ↑den * H ^ 2
      exact ⟨a1, rescale a2 (den * H ^ 2) (by positivity) rfl (by field_simp),
        rescale a3 (2 ^ 120) (by positivity) (by ring) (by norm_num),
        rescale a4 (2 ^ 120 * H ^ 2) (by positivity) (by field_simp; ring) (by field_simp; /-> ⊢ 2 ^ 10 = 1024 -/ norm_num),
        rescale a5 (den * H ^ 2) (by positivity) (by rw [hK]; field_simp; ring) (by field_simp; /-> ⊢ 2 ^ 30 = 1073741824 -/ norm_num)⟩)
    (by
      --> ⊢ |∑ i ∈ range q, ((↑(dint den an right atom i) / (↑den * H ^ 2)) ^ 2 / 2 + K * (1 - ↑(atom i).c / H ^ 2)) - ↑q * (4 * (2 * (↑right.t / H ^ 2 + ↑right.c / H ^ 2)) ^ 2 * (↑e0 / H ^ 2))| ≤ ↑q * (2 ^ 30 * (1 / H) ^ 2)
      refine rescale h5 (2 * den ^ 2 * H ^ 6) (by positivity) ?_ (by field_simp; /-> ⊢ ↑q * 2 ^ 31 = ↑q * 2147483648 -/ norm_num)
      --> ⊢ … = ((∑ x ∈ range q, ↑(dint den an right atom x) * ↑(dint den an right atom x) + (∑ x ∈ range q, (H ^ 2 - ↑(atom x).c)) * (2 * ↑den * ↑kn * H ^ 2)) * H ^ 2 - 32 * ↑q * ↑den * ↑den * ↑e0 * ((↑right.t + ↑right.c) * (↑right.t + ↑right.c))) / (2 * ↑den ^ 2 * H ^ 6)
      rw [sub_div, sum_mul, ← sum_add_distrib, sum_mul, sum_div]
      --> ⊢ … = ∑ i ∈ range q, (↑(dint den an right atom i) * ↑(dint den an right atom i) + (H ^ 2 - ↑(atom i).c) * (2 * ↑den * ↑kn * H ^ 2)) * H ^ 2 / (2 * ↑den ^ 2 * H ^ 6) - … / (2 * ↑den ^ 2 * H ^ 6)
      congr 1
      --> ⊢ ∑ i ∈ range q, ((↑(dint den an right atom i) / (↑den * H ^ 2)) ^ 2 / 2 + K * (1 - ↑(atom i).c / H ^ 2)) = ∑ i ∈ range q, (↑(dint den an right atom i) * ↑(dint den an right atom i) + (H ^ 2 - ↑(atom i).c) * (2 * ↑den * ↑kn * H ^ 2)) * H ^ 2 / (2 * ↑den ^ 2 * H ^ 6)
      · exact sum_congr rfl fun i _ => by rw [hK]; /-> i : ℕ;  x✝ : i ∈ range q  ⊢ … + ↑kn / ↑den * (1 - ↑(atom i).c / H ^ 2) = … -/ field_simp
      --> ⊢ ↑q * (4 * (2 * (↑right.t / H ^ 2 + ↑right.c / H ^ 2)) ^ 2 * (↑e0 / H ^ 2)) = 32 * ↑q * ↑den * ↑den * ↑e0 * ((↑right.t + ↑right.c) * (↑right.t + ↑right.c)) / (2 * ↑den ^ 2 * H ^ 6)
      · field_simp; /-> ⊢ ↑q * 4 * 2 ^ 3 * (↑right.t + ↑right.c) ^ 2 * ↑e0 = ↑q * (↑right.t + ↑right.c) ^ 2 * ↑e0 * 32 -/ ring)
  --> y : ℕ → ℝ;  e : ℝ;  R : Refined y e (2 ^ 40 * (1 / H));  he : |e - ↑e0 / H ^ 2| ≤ 2 ^ 50 * (1 / H) ^ 2
  intro L U hL hU F
  --> L U : ℝ;  hL : L ≤ (↑e0 - 2 ^ 140) / H ^ 2;  hU : (↑e0 + 2 ^ 140) / H ^ 2 ≤ U;  F : Facts
  rw [abs_le] at he
  --> he : -(2 ^ 50 * (1 / H) ^ 2) ≤ e - ↑e0 / H ^ 2 ∧ e - ↑e0 / H ^ 2 ≤ 2 ^ 50 * (1 / H) ^ 2
  have ε2 : 0 < (1 / H) ^ 2 := by positivity
  rw [show (e0 - 2 ^ 140) / H ^ 2 = e0 / H ^ 2 - 2 ^ 140 * (1 / H) ^ 2 by ring] at hL
  --> hL : L ≤ ↑e0 / H ^ 2 - 2 ^ 140 * (1 / H) ^ 2
  rw [show (e0 + 2 ^ 140) / H ^ 2 = e0 / H ^ 2 + 2 ^ 140 * (1 / H) ^ 2 by ring] at hU
  --> hU : ↑e0 / H ^ 2 + 2 ^ 140 * (1 / H) ^ 2 ≤ U
  exact ⟨claim_of_refined F R (by linarith only [hL, he.1, ε2]), not_claim_of_refined R (by linarith only [hU, he.2, ε2])⟩

def decimalCheck (M : ℕ) (e0 : ℤ) (lo hi digits : ℕ) : Bool :=
  decide ((lo * 2 ^ (M * 2) : ℕ) ≤ (e0 - (2 ^ 140 : ℕ)) * (10 ^ digits : ℕ)) &&
    decide ((e0 + (2 ^ 140 : ℕ)) * (10 ^ digits : ℕ) ≤ (hi * 2 ^ (M * 2) : ℕ))

theorem Encloses.decimal {M : ℕ} {e0 : ℤ} (E : Encloses M e0) (lo hi digits : ℕ) (h : decimalCheck M e0 lo hi digits = true) :
    Facts → Claim (OfScientific.ofScientific lo true digits) ∧ ¬Claim (OfScientific.ofScientific hi true digits) := by
  have e : ∀ m : ℕ, (OfScientific.ofScientific m true digits : ℝ) = m / 10 ^ digits := fun m => by
    --> m : ℕ  ⊢ OfScientific.ofScientific m true digits = ↑m / 10 ^ digits
    rw [← Rat.cast_ofScientific, ← Rat.ofScientific_eq_ofScientific, Rat.ofScientific_true_def, Rat.mkRat_eq_div]
    --> ⊢ ↑(↑↑(OfNat.ofNat m) / ↑(10 ^ OfNat.ofNat digits)) = ↑m / 10 ^ digits
    push_cast; /-> ⊢ ↑(OfNat.ofNat m) / 10 ^ OfNat.ofNat digits = ↑m / 10 ^ digits -/ rfl
  simp only [decimalCheck, Bool.and_eq_true, decide_eq_true_eq] at h
  --> h : ↑(lo * 2 ^ (M * 2)) ≤ (e0 - ↑(2 ^ 140)) * ↑(10 ^ digits) ∧ (e0 + ↑(2 ^ 140)) * ↑(10 ^ digits) ≤ ↑(hi * 2 ^ (M * 2))
  apply E <;> rw [e, div_le_div_iff₀ (by positivity) (by positivity)]
  --> ⊢ ↑lo * 2 ^ (M * 2) ≤ (↑e0 - 2 ^ 140) * 10 ^ digits
  · exact_mod_cast h.1
  --> ⊢ (↑e0 + 2 ^ 140) * 10 ^ digits ≤ ↑hi * 2 ^ (M * 2)
  · exact_mod_cast h.2

end FK

/-! # Finding the integers

They are too long to list in this file, so it computes them by Newton's method while it compiles.
Nothing here is trusted: it only makes definitions, which the kernel then checks in the theorems below. -/

namespace FK.Search
open Lean

def sumFast (pows : Array Nat) (R : Nat) : Nat → Nat → Nat × Nat
  | 0, c => (c * (c + 2), (c + 2) <<< R - c * pows[0]!)
  | d + 1, c =>
    let (Q1, T1) := sumFast pows R d c
    let (Q2, T2) := sumFast pows R d (c + 4 <<< d)
    (Q1 * Q2, (T1 * Q2) <<< (R <<< (d + 1)) + pows[d + 1]! * Q1 * T2)

def up (x : Int) (k : Nat) : Int := x.sign * (x.natAbs <<< k : Nat)
def toBits (x : Int) (old new : Nat) : Int := if old ≤ new then up x (new - old) else x >>> (old - new)
def size (s : Stage) : Nat := s.r <<< (s.d + 2) - s.r

def atan (N : Nat) (s : Stage) : Int := Id.run do
  if s.p = 0 then return 0
  let mut pows := #[s.p * s.p]
  for _ in [0:s.d] do pows := pows.push (pows.back! * pows.back!)
  let (Q, T) := sumFast pows (2 * s.r) s.d 1
  return toBits (s.p * T : Nat) (size s) N / Q

/-- Solves `x (i+1) - diag i * x i + x (i-1) + g i = 0` on a cycle, in fixed point, by shooting. -/
def solve (B : Nat) (diag g : Array Int) : Array Int := Id.run do
  let shoot (x0 x1 w : Int) : Array Int := Id.run do
    let mut x := #[x0, x1]
    for i in [0:g.size] do x := x.push ((diag[i]! * x[i + 1]!) >>> B - x[i]! - w * g[i]!)
    return x
  let one := up 1 B
  let k := g.size
  let u := shoot one 0 0
  let v := shoot 0 one 0
  let w := shoot 0 0 1
  let det := ((u[k]! - one) * (v[k + 1]! - one) - u[k + 1]! * v[k]!) >>> B
  return (shoot ((v[k]! * w[k + 1]! - (v[k + 1]! - one) * w[k]!) / det)
    ((u[k + 1]! * w[k]! - (u[k]! - one) * w[k + 1]!) / det) 1).extract 1 (k + 1)

partial def natExpr (x : Nat) : Expr :=
  if x.log2 < 2048 then mkRawNatLit x else
    let k := x.log2 / 128 * 64
    mkApp2 (mkConst ``Nat.add) (mkApp2 (mkConst ``Nat.shiftLeft) (natExpr (x >>> k)) (mkRawNatLit k))
      (natExpr (x - (x >>> k) <<< k))

def intExpr (x : Int) : Expr :=
  if 0 ≤ x then mkApp (mkConst ``Int.ofNat) (natExpr x.natAbs) else mkApp (mkConst ``Int.negSucc) (natExpr (x.natAbs - 1))

def stagesExpr (l : List Stage) : MetaM Expr :=
  Meta.mkListLit (mkConst ``Stage) (l.map fun s => mkApp3 (mkConst ``Stage.mk) (natExpr s.p) (natExpr s.r) (natExpr s.d))

def define (name : String) (type : Name) (value : Expr) : MetaM Unit :=
  addDecl (.defnDecl { name := .str `FK name, levelParams := [], type := mkConst type, value, hints := .opaque, safety := .safe })

def rows (s : String) : Array (List Int) := (s.splitOn ";").toArray.map fun r => (r.splitOn " ").map String.toInt!

/-- `digits` gives the start of each half angle, the first being that of a right angle.
Each atom is `(which angle, its sign, jump)`. Each Newton step adds one arctangent to each angle. -/
def run (M depth guard : Nat) (den an kn : Int) (base : List Stage) (digits atoms : String) : MetaM Unit := do
  let digits : Array (List Nat) := (rows digits).map (·.map Int.toNat)
  let atoms : Array (Nat × Int × Int) := (rows atoms).map fun l => (l[0]!.toNat, l[1]!, l[2]!)
  let N := M * 2
  let k := atoms.size
  let values := base.map (atan N)
  for ((s, t), j) in (base.zip values).zipIdx do
    define s!"shared{j}" ``Angle (mkApp3 (mkConst ``Angle.mk) (← stagesExpr [s]) (natExpr (size s - N)) (intExpr t))
  let mut Z : Array (Int × Int) := digits.map fun l => (l.zip base).foldl (init := (1, 0)) fun z (m, s) =>
    gmul z ((List.range 20).foldr (init := (1, 0)) fun b w =>
      if m.testBit b then gmul (gmul w w) (up 1 s.r, s.p) else gmul w w)
  let mut T : Array Int := digits.map fun l => (l.zip values).foldl (init := 0) fun t (m, v) => t + m * v
  let mut stages : Array (List Stage) := digits.map fun _ => []
  let cosSin (B : Nat) (z : Int × Int) : Int × Int :=
    let drop := (z.1.natAbs + z.2.natAbs).log2 - (B + 32)
    let x := z.1 >>> drop
    let y := z.2 >>> drop
    let xx := x * x
    let yy := y * y
    ((up (xx - yy) (B + 1) / (xx + yy) + 1) / 2, (up (x * y) (B + 2) / (xx + yy) + 1) / 2)
  for d in (List.range (depth + 1)).reverse do
    let r := N >>> (d + 1) + 3
    let B := r + guard
    let cs := Z.map (cosSin B)
    let halfPi := toBits (2 * T[0]!) N B + cs[0]!.1
    let θ := atoms.map fun (j, σ, _) => σ * toBits (2 * T[j]!) N B
    let co := atoms.map fun (j, _, _) => cs[j]!.1
    let s := atoms.map fun (j, σ, _) => σ * cs[j]!.2
    let mut x : Array Int := atoms.map fun _ => 0
    for _ in [0:2] do
      let g := (Array.range k).map fun i =>
        let l := (i + k - 1) % k
        let m := (i + 1) % k
        θ[m]! + x[m]! + θ[l]! + x[l]! - 2 * (θ[i]! + x[i]!) + 4 * halfPi * (atoms[i]!.2.2 - atoms[l]!.2.2)
          - kn * (s[i]! + ((co[i]! - (s[i]! * x[i]!) >>> (B + 1)) * x[i]!) >>> B) / den
      x := Array.zipWith (· + ·) x (solve B (co.map fun v => up 2 B + kn * v / den) g)
    let mut change : Array Int := digits.map fun _ => cs[0]!.1
    for i in [0:k] do change := change.set! atoms[i]!.1 (atoms[i]!.2.1 * x[i]!)
    for j in [0:digits.size] do
      let st : Stage := ⟨(change[j]! >>> (guard + 1) - 1).toNat, r, d⟩
      if st.p ≠ 0 then
        Z := Z.modify j (gmul (up 1 r, st.p))
        T := T.modify j (· + atan N st)
        stages := stages.modify j (· ++ [st])
  let cs := Z.map (cosSin N)
  for j in [0:digits.size] do
    define s!"point{j}" ``Point (mkApp6 (mkConst ``Point.mk) (toExpr digits[j]!) (← stagesExpr stages[j]!)
      (natExpr (stages[j]!.foldl (fun e s => max e (size s - N)) 0)) (intExpr T[j]!) (intExpr cs[j]!.1)
      (intExpr ((cs[j]!.2 >>> (M - 1) + 1) / 2)))
  let halfPi := 2 * T[0]! + cs[0]!.1
  let mut sum : Int := 0
  for i in [0:k] do
    let (j, σ, J) := atoms[i]!
    let (j', σ', _) := atoms[(i + 1) % k]!
    let d := 2 * den * (σ' * T[j']! - σ * T[j]!) + 4 * halfPi * (J * den - an)
    sum := sum + d * d + up (2 * den * kn * (up 1 N - cs[j]!.1)) N
  define "least" ``Int (intExpr (up sum N / (32 * k * den * den * halfPi * halfPi)))

end FK.Search

/-! # This system -/

namespace FK
set_option maxHeartbeats 0
-- One theorem at a time, to limit the memory.
set_option Elab.async false

run_meta Search.run 2209173 12 160 500 191 450 [⟨1, 14, 17⟩, ⟨1, 27, 16⟩, ⟨1, 39, 15⟩, ⟨1, 51, 15⟩, ⟨1, 62, 15⟩, ⟨1, 73, 14⟩, ⟨1, 84, 14⟩, ⟨… (a table of numbers)

theorem shared0_ok : shared0.check (2209173 * 2) = true := by decide +kernel

-- Left out here: 26 repetitive declarations (shared1_ok, shared2_ok, shared3_ok, …, shared26_ok).
noncomputable def base : List Angle := [shared0, shared1, shared2, shared3, shared4, shared5, shared6, shared7, shared8, shared9, shared10, shared11, shared12, shared13, shared14, shared15, shared16, shared17, shared18, shared19, shared20, shared21, shared22, shared23, shared24, shared25, shared26]
theorem base_ok : Shared 2209173 base := Shared.cons shared0_ok <| Shared.cons shared1_ok <| Shared.cons shared2_ok <| Shared.cons shared3_ok <| Shared.cons shared4_ok <| Shared.cons shared5_ok <| Shared.cons shared6_ok <| Shared.cons shared7_ok <| Shared.cons shared8_ok <| Shared.cons shared9_ok <| Shared.cons shared10_ok <| Shared.cons shared11_ok <| Shared.cons shared12_ok <| Shared.cons shared13_ok <| Shared.cons shared14_ok <| Shared.cons shared15_ok <| Shared.cons shared16_ok <| Shared.cons shared17_ok <| Shared.cons shared18_ok <| Shared.cons shared19_ok <| Shared.cons shared20_ok <| Shared.cons shared21_ok <| Shared.cons shared22_ok <| Shared.cons shared23_ok <| Shared.cons shared24_ok <| Shared.cons shared25_ok <| Shared.cons shared26_ok <| Shared.nil _

theorem point0_ok : point0.trig.OK 2209173 := Point.spec base_ok point0 (by decide +kernel)

-- Left out here: 19 repetitive declarations (point1_ok, point2_ok, point3_ok, …, point19_ok).

noncomputable def atom (i : ℕ) : Subtype (Trig.OK 2209173) :=
  (cond (Nat.ble 18 i) (cond (Nat.ble 27 i) (cond (Nat.ble 32 i) (cond (Nat.ble 34 i) (cond (Nat.ble 35 i) (cond (Nat.ble 36 i) ⟨_, point6_ok⟩ ⟨_, Trig.OK.neg point10_ok⟩) ⟨_, point15_ok⟩) (cond (Nat.ble 33 i) ⟨_, point1_ok⟩ ⟨_, Trig.OK.neg point15_ok⟩)) (cond (Nat.ble 29 i) (cond (Nat.ble 30 i) (cond (Nat.ble 31 i) ⟨_, point10_ok⟩ ⟨_, Trig.OK.neg point6_ok⟩) ⟨_, point19_ok⟩) (cond (Nat.ble 28 i) ⟨_, point5_ok⟩ ⟨_, Trig.OK.neg point11_ok⟩))) (cond (Nat.ble 22 i) (cond (Nat.ble 24 i) (cond (Nat.ble 25 i) (cond (Nat.ble 26 i) ⟨_, point14_ok⟩ ⟨_, Trig.OK.neg point2_ok⟩) ⟨_, Trig.OK.neg point16_ok⟩) (cond (Nat.ble 23 i) ⟨_, point9_ok⟩ ⟨_, Trig.OK.neg point7_ok⟩)) (cond (Nat.ble 20 i) (cond (Nat.ble 21 i) ⟨_, point18_ok⟩ ⟨_, point4_ok⟩) (cond (Nat.ble 19 i) ⟨_, Trig.OK.neg point12_ok⟩ ⟨_, point13_ok⟩)))) (cond (Nat.ble 9 i) (cond (Nat.ble 13 i) (cond (Nat.ble 15 i) (cond (Nat.ble 16 i) (cond (Nat.ble 17 i) ⟨_, Trig.OK.neg point3_ok⟩ ⟨_, Trig.OK.neg point17_ok⟩) ⟨_, point8_ok⟩) (cond (Nat.ble 14 i) ⟨_, Trig.OK.neg point8_ok⟩ ⟨_, point17_ok⟩)) (cond (Nat.ble 11 i) (cond (Nat.ble 12 i) ⟨_, point3_ok⟩ ⟨_, Trig.OK.neg point13_ok⟩) (cond (Nat.ble 10 i) ⟨_, point12_ok⟩ ⟨_, Trig.OK.neg point4_ok⟩))) (cond (Nat.ble 4 i) (cond (Nat.ble 6 i) (cond (Nat.ble 7 i) (cond (Nat.ble 8 i) ⟨_, Trig.OK.neg point18_ok⟩ ⟨_, point7_ok⟩) ⟨_, Trig.OK.neg point9_ok⟩) (cond (Nat.ble 5 i) ⟨_, point16_ok⟩ ⟨_, point2_ok⟩)) (cond (Nat.ble 2 i) (cond (Nat.ble 3 i) ⟨_, Trig.OK.neg point14_ok⟩ ⟨_, point11_ok⟩) (cond (Nat.ble 1 i) ⟨_, Trig.OK.neg point5_ok⟩ ⟨_, Trig.OK.neg point19_ok⟩)))))

theorem encloses : Encloses 2209173 least :=
  state_spec 2209173 500 191 450 point0.trig (fun i => (atom i).1) least (by norm_num [Numerics.a]) (by norm_num [Numerics.K])
    point0_ok (fun i => (atom i).2) (by decide +kernel)

end FK

set_option maxHeartbeats 0 in
theorem main : Facts → Claim (0.021285533167361779715642…(1330000 characters)) ∧ ¬Claim (0.021285533167361779715642…(1330000 characters)) :=
  FK.Encloses.decimal FK.encloses _ _ _ (by decide +kernel)
```
